# The rate of barrier crossing on a surface with three wells: bounds proved in Lean

## Problem

I want a rigorous lower bound on the slowest relaxation rate of a Brownian particle on an energy surface in a plane, of the kind that Müller and Brown introduced to test methods for finding reaction paths. The surface V has two deep wells, joined by a curved path through a shallow one, and its formula is in the Lean below. The motion is overdamped, dx = −∇V dt + √(2T) dW, in dimensionless units, at the temperature T = 10. The rate is the lowest nonzero eigenvalue of −TΔ + ∇V·∇. It is the sum of the reaction's forward and backward rates, which Kramers' formula gives only in the limit of low temperature. The known value, from my own calculations on a sinc grid and with finite volumes, is 0.199939127.

## Result

The exact value is 0.199939126642714883110358490254780357255802229392273628707833752837068687261065… The proved lower and upper bounds agree to 448 decimal places. The bounds differ by 1.9e-450 of the upper one. The known value quoted above is only approximate.

## The claim in Lean 4

```lean
import Mathlib

open MeasureTheory

abbrev Space := EuclideanSpace ℝ (Fin 2)

/-- The temperature, in the potential's units of energy. -/
noncomputable def temperature : ℝ := 10

/-- The depth of the term that makes the well near `(-0.5, 1.5)`. -/
noncomputable def depth : ℝ := 170

/-- The square of the gradient of `ψ` at `x`. -/
noncomputable def gradSq (ψ : Space → ℝ) (x : Space) : ℝ :=
  ∑ k, fderiv ℝ ψ x (EuclideanSpace.single k 1) ^ 2

/-- The exponential of a quadratic form in `u` and `v`. -/
noncomputable def bump (a b c u v : ℝ) : ℝ :=
  Real.exp (a * u ^ 2 + b * u * v + c * v ^ 2)

/-- Three Gaussian wells inside a wall that rises in every direction. -/
noncomputable def potential (x : Space) : ℝ :=
  15 * bump 0.7 0.6 0.7 (x 0 + 1) (x 1 - 1) -
    200 * bump (-1) 0 (-10) (x 0 - 1) (x 1) -
    100 * bump (-1) 0 (-10) (x 0) (x 1 - 0.5) -
    depth * bump (-6.5) 11 (-6.5) (x 0 + 0.5) (x 1 - 1.5)

noncomputable def boltzmann (x : Space) : ℝ :=
  Real.exp (-potential x / temperature)

/-- Poincaré's inequality. It says that every observable `f` whose thermal mean is 0 relaxes at a
rate of at least `bound`. -/
def Claim (bound : ℝ) : Prop :=
  ∀ f : Space → ℝ, ContDiff ℝ (⊤ : ℕ∞) f → HasCompactSupport f → (∫ x, f x * boltzmann x) = 0 →
    bound * ∫ x, f x ^ 2 * boltzmann x ≤ temperature * ∫ x, gradSq f x * boltzmann x
```

## Numerical facts

These assertions were checked in ball arithmetic. The proof assumes them, as the proposition `Facts` about exact real numbers, with their definitions in the namespace `Numerics`. A body of `...` stands for an array in the certificate.

```python
bits = 1584
temp = real(10) / 1
dep = real(170) / 1
lower = 0.1999391266427148831103584902547803572558022293922736287078337528370686872610650394003816016130002050556793056260319895805148009949636098568670967559860500141385138533426441367145871644841304025711720253081125125642085580001768939369116482163061923168996891543610897284653016901433246231970223948644242464214089649207401048128277334350979985228539347836112115380836871857179983749562025612363065549518172998856690253758363665193218893552473101507373199324
upper = 0.1999391266427148831103584902547803572558022293922736287078337528370686872610650394003816016130002050556793056260319895805148009949636098568670967559860500141385138533426441367145871644841304025711720253081125125642085580001768939369116482163061923168996891543610897284653016901433246231970223948644242464214089649207401048128277334350979985228539347836112115380836871857179983749562025612363065549518172998856690253758363665193218893552473101507373203186
mu = 0.0199939126642714883110358490254780357255802229392273628707833752837068687261065039400381601613000205055679305626031989580514800994963609856867096755986050014138513853342644136714587164484130402571172025308112512564208558000176893936911648216306192316899689154361089728465301690143324623197022394864424246421408964920740104812827733435097998522853934783611211538083687185717998374956202561236306554951817299885669025375836366519321889355247310150737320012589831255211030845622159464735

# U = V / 2T in the coordinates x = x0 + 1, y = x1 - 1. The generator is similar to T (-Laplacian + W).
def amp(n: Nat) -> Real:
    return (15 if n == 0 else -200 if n == 1 else -100 if n == 2 else -dep) / (2 * temp)
def qa(n: Nat) -> Real:
    return 0.7 if n == 0 else -6.5 if n == 3 else -1
def qb(n: Nat) -> Real:
    return 0.6 if n == 0 else real(11) if n == 3 else 0
def qc(n: Nat) -> Real:
    return 0.7 if n == 0 else -6.5 if n == 3 else -10
def cx(n: Nat) -> Real:
    return 0 if n == 0 else 2 if n == 1 else 1 if n == 2 else 0.5
def cy(n: Nat) -> Real:
    return 0 if n == 0 else -1 if n == 1 else -0.5 if n == 2 else 0.5
def qf(n: Nat, x: Real, y: Real) -> Real:
    return qa(n) * (x - cx(n)) ** 2 + qb(n) * (x - cx(n)) * (y - cy(n)) + qc(n) * (y - cy(n)) ** 2
def qx(n: Nat, x: Real, y: Real) -> Real:
    return 2 * qa(n) * (x - cx(n)) + qb(n) * (y - cy(n))
def qy(n: Nat, x: Real, y: Real) -> Real:
    return qb(n) * (x - cx(n)) + 2 * qc(n) * (y - cy(n))
def ex(n: Nat, x: Real, y: Real) -> Real:
    return amp(n) * exp(qf(n, x, y))
def U(x: Real, y: Real) -> Real:
    return sum(ex(n, x, y) for n in range(4))
def Ux(x: Real, y: Real) -> Real:
    return sum(ex(n, x, y) * qx(n, x, y) for n in range(4))
def Uy(x: Real, y: Real) -> Real:
    return sum(ex(n, x, y) * qy(n, x, y) for n in range(4))
def Uxx(x: Real, y: Real) -> Real:
    return sum(ex(n, x, y) * (qx(n, x, y) ** 2 + 2 * qa(n)) for n in range(4))
def Uyy(x: Real, y: Real) -> Real:
    return sum(ex(n, x, y) * (qy(n, x, y) ** 2 + 2 * qc(n)) for n in range(4))
wells = abs(amp(1)) + abs(amp(2)) + abs(amp(3))

# Step 1. Finite volumes show that at most two eigenvalues lie below beta.
def nx() -> Nat: ...
def ny() -> Nat: ...
def gx(i: Nat) -> Real: ...
def gy(j: Nat) -> Real: ...
def beta() -> Real: ...
def theta() -> Real: ...
def reach() -> Real: ...

# Each function whose name starts with r bounds a change over a cell with centre (x, y) and half widths a and b.
def rmul(m: Real, r: Real, k: Real, s: Real) -> Real:
    return abs(m) * s + r * abs(k) + r * s
def rex(n: Nat, x: Real, y: Real, a: Real, b: Real) -> Real:
    return abs(ex(n, x, y)) * (exp(abs(qx(n, x, y)) * a + abs(qy(n, x, y)) * b + abs(qa(n)) * a * a + abs(qb(n)) * a * b + abs(qc(n)) * b * b) - 1)
def rqx(n: Nat, a: Real, b: Real) -> Real:
    return abs(2 * qa(n)) * a + abs(qb(n)) * b
def rqy(n: Nat, a: Real, b: Real) -> Real:
    return abs(qb(n)) * a + abs(2 * qc(n)) * b
def rUx(x: Real, y: Real, a: Real, b: Real) -> Real:
    return sum(rmul(ex(n, x, y), rex(n, x, y, a, b), qx(n, x, y), rqx(n, a, b)) for n in range(4))
def rUy(x: Real, y: Real, a: Real, b: Real) -> Real:
    return sum(rmul(ex(n, x, y), rex(n, x, y, a, b), qy(n, x, y), rqy(n, a, b)) for n in range(4))
def rUxx(x: Real, y: Real, a: Real, b: Real) -> Real:
    return sum(rmul(ex(n, x, y), rex(n, x, y, a, b), qx(n, x, y) ** 2 + 2 * qa(n), rmul(qx(n, x, y), rqx(n, a, b), qx(n, x, y), rqx(n, a, b))) for n in range(4))
def rUyy(x: Real, y: Real, a: Real, b: Real) -> Real:
    return sum(rmul(ex(n, x, y), rex(n, x, y, a, b), qy(n, x, y) ** 2 + 2 * qc(n), rmul(qy(n, x, y), rqy(n, a, b), qy(n, x, y), rqy(n, a, b))) for n in range(4))
def rU(x: Real, y: Real, a: Real, b: Real) -> Real:
    return (abs(Ux(x, y)) + rUx(x, y, a, b)) * a + (abs(Uy(x, y)) + rUy(x, y, a, b)) * b
def Wlow(x: Real, y: Real, a: Real, b: Real) -> Real:
    return max(abs(Ux(x, y)) - rUx(x, y, a, b), 0) ** 2 + max(abs(Uy(x, y)) - rUy(x, y, a, b), 0) ** 2 - (Uxx(x, y) + rUxx(x, y, a, b)) - (Uyy(x, y) + rUyy(x, y, a, b))
def heavy(x: Real, y: Real, a: Real, b: Real) -> Real:
    return 0 if 4 / 7 * reach() ** 2 <= qf(0, x, y) - abs(qx(0, x, y)) * a - abs(qy(0, x, y)) * b else max(beta() - theta() * Wlow(x, y, a, b), 0) * exp(-U(x, y) + rU(x, y, a, b)) ** 2
def light(x: Real, y: Real, a: Real, b: Real) -> Real:
    return (1 - theta()) * exp(-U(x, y) - rU(x, y, a, b)) ** 2
def hx(i: Nat) -> Real:
    return gx(i + 1) - gx(i)
def hy(j: Nat) -> Real:
    return gy(j + 1) - gy(j)
@table(nx(), ny())
def mass(i: Nat, j: Nat) -> Real:
    return heavy(gx(i) + hx(i) / 2, gy(j) + hy(j) / 2, hx(i) / 2, hy(j) / 2)
@table(nx(), ny())
def stiff(i: Nat, j: Nat) -> Real:
    return light(gx(i) + hx(i) / 2, gy(j) + hy(j) / 2, hx(i) / 2, hy(j) / 2) - mass(i, j) * (hx(i) ** 2 + hy(j) ** 2)
wall = amp(0) * exp(4 / 7 * reach() ** 2)
assert 0 < amp(0) and 0 < beta() and 0 < theta() and theta() < 1 and 2 <= reach() and 5 <= wall and beta() <= theta() * (wall * (wall - 5) - 50 * wells ** 2 - 96 * wells)
assert gx(0) <= -reach() and reach() <= gx(nx()) and gy(0) <= -reach() and reach() <= gy(ny())
assert all(0 < hx(i) for i in range(nx())) and all(0 < hy(j) for j in range(ny())) and all(0 < stiff(i, j) for i in range(nx()) for j in range(ny()))

def linkx(i: Nat, j: Nat) -> Real:
    return 2 * hy(j) / (hx(i) / stiff(i, j) + hx(i + 1) / stiff(i + 1, j)) if i + 1 < nx() else 0
def linky(i: Nat, j: Nat) -> Real:
    return 2 * hx(i) / (hy(j) / stiff(i, j) + hy(j + 1) / stiff(i, j + 1)) if j + 1 < ny() else 0
def kfar(n: Nat) -> Real:
    return linky(n % nx(), n // nx())
def knear(n: Nat) -> Real:
    return linkx(n % nx(), n // nx())
def km(n: Nat) -> Real:
    return mass(n % nx(), n // nx()) * hx(n % nx()) * hy(n // nx())
def band(n: Nat, d: Nat) -> Real:
    return (kfar(n) + knear(n) + (kfar(n - nx()) if nx() <= n else 0) + (knear(n - 1) if 1 <= n else 0) - km(n) if d == 0 else 0) - (kfar(n) if d == nx() else 0) - (knear(n) if d == 1 else 0)
# The sum below is split into loops that are too short to be shared among the cores, which would be slower.
def lag(a: Nat, b: Nat, c: Nat) -> Nat:
    return (a * 7 + b) * 7 + c
# The banded factorization L D L^T. Entry (n, d) is column n of L D, and entry (n, ny + 1 + d) is column n of L.
@table(ny() * nx(), 2 * nx() + 2)
def ldl(n: Nat, d: Nat) -> Real:
    return ldl(n, d - (nx() + 1)) / ldl(n, 0) if nx() < d else band(n, d) - sum(ldl(n - (lag(a, b, c) + 1), lag(a, b, c) + 1 + d) * ldl(n - (lag(a, b, c) + 1), nx() + 1 + (lag(a, b, c) + 1)) if lag(a, b, c) < nx() - d and lag(a, b, c) + 1 <= n else 0 for a in range((nx() - d + 48) // 49) for b in range(7) for c in range(7))
negative = sum(1 if ldl(n, 0) < 0 else 0 for n in range(ny() * nx()))
assert 0 < nx() and all(ldl(n, 0) != 0 for n in range(ny() * nx())) and negative <= 2

# Step 2. The trial function has given values at the points of a square grid that lie inside an ellipse.
def size() -> Nat: ...
def step() -> Real: ...
def edge() -> Real: ...
def tau() -> Real: ...
def levels() -> Nat: ...
M = 2 ** levels()
N = size()
h = step()
@table(M)
def xs(i: Nat) -> Real:
    return (real(i) - N // 2) * h
def Q(x: Real, y: Real) -> Real:
    return (7 * x * x + 6 * x * y + 7 * y * y) / 10
@table(M, M)
def inside(i: Nat, j: Nat) -> Nat:
    return 1 if i < N and j < N and 7 * xs(i) * xs(i) + 6 * xs(i) * xs(j) + 7 * xs(j) * xs(j) <= 10 * edge() else 0
@table(4, N)
def ex1(n: Nat, i: Nat) -> Real:
    return amp(n) * exp((qa(n) - qb(n) / 2) * (xs(i) - cx(n)) ** 2)
@table(4, N)
def ex2(n: Nat, j: Nat) -> Real:
    return exp((qc(n) - qb(n) / 2) * (xs(j) - cy(n)) ** 2)
@table(4, 2 * N)
def ex3(n: Nat, k: Nat) -> Real:
    return exp(qb(n) / 2 * (2 * xs(0) + k * h - cx(n) - cy(n)) ** 2)
def Wpoint(i: Nat, j: Nat) -> Real:
    @table(4)
    def e(n: Nat) -> Real:
        return ex1(n, i) * ex2(n, j) * ex3(n, i + j)
    @table(4)
    def a(n: Nat) -> Real:
        return qx(n, xs(i), xs(j))
    @table(4)
    def b(n: Nat) -> Real:
        return qy(n, xs(i), xs(j))
    return sum(e(n) * a(n) for n in range(4)) ** 2 + sum(e(n) * b(n) for n in range(4)) ** 2 - sum(e(n) * (a(n) * a(n) + b(n) * b(n) + 2 * (qa(n) + qc(n))) for n in range(4))
def Wgrid(i: Nat, j: Nat) -> Real:
    return Wpoint(i, j) - mu if inside(i, j) == 1 else 0

# The proof uses nothing about how psi (the values) and pxx (their second derivative in x) are defined.
def inverse(i: Nat) -> Nat: ...
def kernels(i: Nat) -> Nat: ...
def weights(i: Nat) -> Nat: ...
def levelOf(i: Nat) -> Nat: ...
def stencils(i: Nat) -> Nat: ...
def bias(i: Nat) -> Nat: ...
def drift(i: Nat) -> Nat: ...
def lookup(i: Nat) -> Nat: ...
def slots(i: Nat) -> Nat: ...
def cuts(i: Nat) -> Nat: ...
def constants(i: Nat) -> Nat: ...
def place(i_: Nat, j_: Nat) -> Nat:
    return (i_ % 9 * 9 + j_ % 9) * 24649 + i_ % 157 * 157 + j_ % 157
def rowOf(p_: Nat, l_: Nat) -> Nat:
    return (l_ * 1413 + p_ // 221841 * 2512 + p_ // 157 % 157 * 1728) % 2826
def columnOf(p_: Nat, l_: Nat) -> Nat:
    return (l_ * 1413 + p_ // 24649 % 9 * 2512 + p_ % 157 * 1728) % 2826
def hints(i: Nat) -> Nat: ...
def hintScale(i: Nat) -> Nat: ...
def firstRow(i: Nat) -> Nat: ...
def signed(w_: Nat, c_: Nat) -> Nat:
    return 20971520 + w_ * c_ - (128 * w_ + 32768 * c_)
def hint(t_: Nat, i_: Nat, j_: Nat, l_: Nat) -> Nat:
    k_ = i_ * 313 // 1413 + l_
    return (2305843009213693952 + hintScale(t_) * sum(signed(weights(i_ * 12 + u), hints((t_ * 626 + (k_ + u) % 626) * 626 + j_ % 626)) for u in range(12)) - hintScale(t_) * 201326592 + 34360262656) // 1048576 % 65536
@table(75772125)
def longWaves(p_: Nat) -> Nat:
    t_ = p_ // 459225
    i_ = p_ // 325 % 1413
    j_ = p_ % 325
    return (hint(t_, i_, j_ + 0, 0)) + (hint(t_, i_, j_ + 313, 0)) * 65536 + (hint(t_, i_, j_ + 0, 313)) * 4294967296 + (hint(t_, i_, j_ + 313, 313)) * 281474976710656
def whole(v_: Real, c_: Nat, s_: Nat) -> Nat:
    return c_ if s_ == 0 else whole(v_, c_ if v_ < c_ + s_ else c_ + s_, s_ // 2)
def shape(z_: Real, a_: Real, b_: Real, c_: Real, d_: Real, e_: Real, f_: Real) -> Real:
    return (a_ + z_ * (b_ + z_ * c_)) * exp(d_ + z_ * (e_ + z_ * f_)) + pi / real(281474976710656) ** 20
def shape0(r_: Nat) -> Real:
    return shape(real(r_) - 1672, -21 / 163840, 0 / 1, -249359067 / 576460752303423488, 0 / 1, 0 / 1, 83119689 / 35184372088832)
def shape1(r_: Nat) -> Real:
    return shape(real(r_) - 5988, 249359067 / 37778931862957161709568, 0 / 1, 0 / 1, 0 / 1, 0 / 1, 83119689 / 87960930222080)
def shape2(r_: Nat) -> Real:
    return shape(real(r_) - 10304, 1 / 1024, 0 / 1, 0 / 1, 0 / 1, 0 / 1, 83119689 / 35184372088832)
def shape3(r_: Nat) -> Real:
    return shape(real(r_) - 14620, 0 / 1, 0 / 1, -62179944295110489 / 132922799578491587290380706028034457600, 0 / 1, 0 / 1, 83119689 / 87960930222080)
def shape4(r_: Nat) -> Real:
    return shape(real(r_) - 18828, 15760 / 1, -45585 / 32768, 415598445 / 549755813888, -14 / 1, 9117 / 1048576, -83119689 / 17592186044416)
def shape5(r_: Nat) -> Real:
    return shape(real(r_) - 21957, 249359067 / 2475880078570760549798248448, 0 / 1, 0 / 1, 0 / 1, -45585 / 1048576, -415598445 / 8796093022208)
def shape6(r_: Nat) -> Real:
    return shape(real(r_) - 25086, 16384 / 1, 0 / 1, 0 / 1, -14 / 1, 9117 / 1048576, -83119689 / 17592186044416)
def shape7(r_: Nat) -> Real:
    return shape(real(r_) - 28215, 0 / 1, 284175826729875 / 664613997892457936451903530140172288, 2590831012296270375 / 5575186299632655785383929568162090376495104, 0 / 1, -45585 / 1048576, -415598445 / 8796093022208)
def shape8(r_: Nat) -> Real:
    return shape(real(r_) - 31344, 205 / 32, -45585 / 33554432, 415598445 / 281474976710656, -7 / 2, 9117 / 2097152, -83119689 / 17592186044416)
def shape9(r_: Nat) -> Real:
    return shape(real(r_) - 34473, 249359067 / 9671406556917033397649408, 0 / 1, 0 / 1, 0 / 1, -45585 / 2097152, -415598445 / 8796093022208)
def shape10(r_: Nat) -> Real:
    return shape(real(r_) - 37602, 8 / 1, 0 / 1, 0 / 1, -7 / 2, 9117 / 2097152, -83119689 / 17592186044416)
def shape11(r_: Nat) -> Real:
    return shape(real(r_) - 40731, 0 / 1, 284175826729875 / 1298074214633706907132624082305024, 2590831012296270375 / 5444517870735015415413993718908291383296, 0 / 1, -45585 / 2097152, -415598445 / 8796093022208)
def shape12(r_: Nat) -> Real:
    return shape(real(r_) - 43968, -51 / 64, -154989 / 536870912, 1413034713 / 4503599627370496, -1 / 2, 9117 / 4194304, -83119689 / 35184372088832)
def shape13(r_: Nat) -> Real:
    return shape(real(r_) - 48284, 249359067 / 2417851639229258349412352, 0 / 1, 0 / 1, 0 / 1, 0 / 1, -249359067 / 8796093022208)
# Left out here: 60 repetitive lines, which define shape14, shape15, shape16, shape17, shape18, shape19, shape20, shape21, shape22, shape23, shape24, shape25 and more.

def shape44(r_: Nat) -> Real:
    return shape(real(r_) - 166540, 0 / 1, -464967 / 68719476736, 4239104139 / 288230376151711744, -1 / 2, 9117 / 4194304, 0 / 1)
def shape45(r_: Nat) -> Real:
    return shape(real(r_) - 170856, 249359067 / 75557863725914323419136, 0 / 1, 0 / 1, 0 / 1, 0 / 1, -2410470981 / 87960930222080)
def shape46(r_: Nat) -> Real:
    return shape(real(r_) - 175172, 1 / 32, 0 / 1, 0 / 1, -1 / 2, 9117 / 4194304, 0 / 1)
def shape47(r_: Nat) -> Real:
    return shape(real(r_) - 179488, 0 / 1, 0 / 1, 3171177159050634939 / 425352958651173079329218259289710264320, 0 / 1, 0 / 1, -2410470981 / 87960930222080)
def shape48(r_: Nat) -> Real:
    return shape(real(r_) - 187675, -1360 / 1, 18340365 / 1048576, 51026253525 / 4398046511104, -29 / 2, -57741 / 4194304, -304772193 / 35184372088832)
def shape49(r_: Nat) -> Real:
    return shape(real(r_) - 194783, 249359067 / 309485009821345068724781056, 0 / 1, 0 / 1, 0 / 1, -3039 / 1048576, -471011571 / 17592186044416)
def shape50(r_: Nat) -> Real:
    return shape(real(r_) - 201891, 8192 / 1, 0 / 1, 0 / 1, -29 / 2, -57741 / 4194304, -304772193 / 35184372088832)
def shape51(r_: Nat) -> Real:
    return shape(real(r_) - 208999, 0 / 1, -17327147408476245 / 5316911983139663491615228241121378304, -5676798618053605755 / 5575186299632655785383929568162090376495104, 0 / 1, -3039 / 1048576, -471011571 / 17592186044416)
def shape52(r_: Nat) -> Real:
    return shape(real(r_) - 216107, 0 / 1, 8 / 1, 0 / 1, -29 / 2, -57741 / 4194304, -304772193 / 35184372088832)
def shape53(r_: Nat) -> Real:
    return shape(real(r_) - 223215, 0 / 1, -20162422677914530785 / 21778071482940061661655974875633165533184, 0 / 1, 0 / 1, -3039 / 1048576, -471011571 / 17592186044416)
def shape54(r_: Nat) -> Real:
    return shape(real(r_) - 230323, -85 / 32, 8524395 / 268435456, 51026253525 / 1125899906842624, -4 / 1, -27351 / 4194304, -304772193 / 35184372088832)
def shape55(r_: Nat) -> Real:
    return shape(real(r_) - 237431, 249359067 / 2417851639229258349412352, 0 / 1, 0 / 1, 0 / 1, 0 / 1, -471011571 / 17592186044416)
def shape56(r_: Nat) -> Real:
    return shape(real(r_) - 244539, 8 / 1, 0 / 1, 0 / 1, -4 / 1, -27351 / 4194304, -304772193 / 35184372088832)
def shape57(r_: Nat) -> Real:
    return shape(real(r_) - 251647, 0 / 1, -9082259422286805 / 10384593717069655257060992658440192, -5676798618053605755 / 10889035741470030830827987437816582766592, 0 / 1, 0 / 1, -471011571 / 17592186044416)
def shape58(r_: Nat) -> Real:
    return shape(real(r_) - 258755, 0 / 1, 1 / 32, 0 / 1, -4 / 1, -27351 / 4194304, -304772193 / 35184372088832)
def shape59(r_: Nat) -> Real:
    return shape(real(r_) - 265863, 0 / 1, -20162422677914530785 / 170141183460469231731687303715884105728, 0 / 1, 0 / 1, 0 / 1, -471011571 / 17592186044416)
def shape60(r_: Nat) -> Real:
    return shape(real(r_) - 269100, 289 / 128, -2634813 / 268435456, 24021590121 / 2251799813685248, -1 / 1, 9117 / 2097152, -83119689 / 17592186044416)
def shape61(r_: Nat) -> Real:
    return shape(real(r_) - 273416, 249359067 / 9671406556917033397649408, 0 / 1, 0 / 1, 0 / 1, 0 / 1, -249359067 / 4398046511104)
def shape62(r_: Nat) -> Real:
    return shape(real(r_) - 277732, 1 / 2, 0 / 1, 0 / 1, -1 / 1, 9117 / 2097152, -83119689 / 17592186044416)
def shape63(r_: Nat) -> Real:
    return shape(real(r_) - 282048, 0 / 1, 0 / 1, 53910011703860793963 / 680564733841876926926749214863536422912, 0 / 1, 0 / 1, -249359067 / 4398046511104)
@table(284692)
def value(r_: Nat) -> Real:
    g_ = sum(1 if firstRow(t + 1) <= r_ else 0 for t in range(63))
    return ((((((shape0(r_) if g_ < 1 else shape1(r_)) if g_ < 2 else (shape2(r_) if g_ < 3 else shape3(r_))) if g_ < 4 else ((shape4(r_) if g_ < 5 else shape5(r_)) if g_ < 6 else (shape6(r_) if g_ < 7 else shape7(r_)))) if g_ < 8 else (((shape8(r_) if g_ < 9 else shape9(r_)) if g_ < 10 else (shape10(r_) if g_ < 11 else shape11(r_))) if g_ < 12 else ((shape12(r_) if g_ < 13 else shape13(r_)) if g_ < 14 else (shape14(r_) if g_ < 15 else shape15(r_))))) if g_ < 16 else ((((shape16(r_) if g_ < 17 else shape17(r_)) if g_ < 18 else (shape18(r_) if g_ < 19 else shape19(r_))) if g_ < 20 else ((shape20(r_) if g_ < 21 else shape21(r_)) if g_ < 22 else (shape22(r_) if g_ < 23 else shape23(r_)))) if g_ < 24 else (((shape24(r_) if g_ < 25 else shape25(r_)) if g_ < 26 else (shape26(r_) if g_ < 27 else shape27(r_))) if g_ < 28 else ((shape28(r_) if g_ < 29 else shape29(r_)) if g_ < 30 else (shape30(r_) if g_ < 31 else shape31(r_)))))) if g_ < 32 else (((((shape32(r_) if g_ < 33 else shape33(r_)) if g_ < 34 else (shape34(r_) if g_ < 35 else shape35(r_))) if g_ < 36 else ((shape36(r_) if g_ < 37 else shape37(r_)) if g_ < 38 else (shape38(r_) if g_ < 39 else shape39(r_)))) if g_ < 40 else (((shape40(r_) if g_ < 41 else shape41(r_)) if g_ < 42 else (shape42(r_) if g_ < 43 else shape43(r_))) if g_ < 44 else ((shape44(r_) if g_ < 45 else shape45(r_)) if g_ < 46 else (shape46(r_) if g_ < 47 else shape47(r_))))) if g_ < 48 else ((((shape48(r_) if g_ < 49 else shape49(r_)) if g_ < 50 else (shape50(r_) if g_ < 51 else shape51(r_))) if g_ < 52 else ((shape52(r_) if g_ < 53 else shape53(r_)) if g_ < 54 else (shape54(r_) if g_ < 55 else shape55(r_)))) if g_ < 56 else (((shape56(r_) if g_ < 57 else shape57(r_)) if g_ < 58 else (shape58(r_) if g_ < 59 else shape59(r_))) if g_ < 60 else ((shape60(r_) if g_ < 61 else shape61(r_)) if g_ < 62 else (shape62(r_) if g_ < 63 else shape63(r_)))))))
def left0(r_: Nat) -> Real:
    return abs(value(r_)) * 281474976710656
@table(284692)
def word0(r_: Nat) -> Nat:
    return whole(left0(r_), 0, 140737488355328)
def left1(r_: Nat) -> Real:
    return (left0(r_) - word0(r_)) * 281474976710656
# Left out here: 88 repetitive lines, which define word1, left2, word2, left3, word3, left4, word4, left5, word5, left6, word6, left7 and more.

@table(5693840)
def factor(p_: Nat) -> Nat:
    k_ = p_ // 20
    r_ = slots(0 + (k_ - 0) % 10) + (k_ - 0) // 10 if k_ < 33450 else slots(10 + (k_ - 33450) % 16) + (k_ - 33450) // 16 if k_ < 118042 else slots(26 + (k_ - 118042) % 16) + (k_ - 118042) // 16 if k_ < 168106 else slots(42 + (k_ - 168106) % 16) + (k_ - 168106) // 16 if k_ < 218170 else slots(58 + (k_ - 218170) % 6) + (k_ - 218170) // 6 if k_ < 284692 else 0
    g_ = p_ % 20
    return (((((1 if value(r_) < 0 else 0) if g_ < 1 else word0(r_)) if g_ < 2 else (word1(r_) if g_ < 3 else (word2(r_) if g_ < 4 else word3(r_)))) if g_ < 5 else ((word4(r_) if g_ < 6 else word5(r_)) if g_ < 7 else (word6(r_) if g_ < 8 else (word7(r_) if g_ < 9 else word8(r_))))) if g_ < 10 else (((word9(r_) if g_ < 11 else word10(r_)) if g_ < 12 else (word11(r_) if g_ < 13 else (word12(r_) if g_ < 14 else word13(r_)))) if g_ < 15 else ((word14(r_) if g_ < 16 else word15(r_)) if g_ < 17 else (word16(r_) if g_ < 18 else (word17(r_) if g_ < 19 else word18(r_))))))
def turn(w_: Nat, i_: Nat, j_: Nat) -> Nat:
    v_ = w_ if i_ == 0 else (w_ // 4294967296) + (w_ % 4294967296) * 4294967296
    return v_ if j_ == 0 else (v_ // 65536 % 65536) + (v_ % 65536) * 65536 + (v_ // 281474976710656) * 4294967296 + (v_ // 4294967296 % 65536) * 281474976710656
def part(w_: Nat, l_: Nat) -> Nat:
    return w_ % 4294967296 if l_ == 0 else w_ // 4294967296
def crt(a_: Nat, b_: Nat) -> Nat:
    return a_ + (b_ + 3036997954 - a_) * 504554331 % 1518498977 * 1518499919
def probe(i_: Nat, j_: Nat, r_: Nat) -> Nat:
    return i_ * 3129 + j_ + 1 if 7 * i_ * i_ + 6 * i_ * j_ + 7 * j_ * j_ + 48921920 <= r_ + 31280 * (i_ + j_) else 0
def home(u_: Nat, r_: Nat) -> Nat:
    i_ = (columnOf(u_ // 4, u_ % 2) + 1564) % 2826
    j_ = (rowOf(u_ // 4, u_ // 2 % 2) + 1564) % 2826
    return probe(i_, j_, r_) + probe(i_ + 2826, j_, r_) + probe(i_, j_ + 2826, r_) + probe(i_ + 2826, j_ + 2826, r_)
def locate(w_: Nat, i_: Nat, j_: Nat) -> Nat:
    a_ = w_ // 4294967296 % 65536
    b_ = w_ // 281474976710656
    return (w_ % 4294967296 + a_ * i_ + b_ * j_ + 100096 - (32 * (i_ + j_) + (a_ + b_) * 1564)) * 20
def middle0(p_: Nat, r_: Nat) -> Nat:
    wx0_ = factor(p_ + 1)
    x0_ = wx0_ // 16777216 % 16777216
    x1_ = wx0_ % 16777216
    wy0_ = factor(r_ + 1)
    y0_ = wy0_ // 16777216 % 16777216
    y1_ = wy0_ % 16777216
    wx1_ = factor(p_ + 2)
    x2_ = wx1_ // 16777216 % 16777216
    x3_ = wx1_ % 16777216
    wy1_ = factor(r_ + 2)
    y2_ = wy1_ // 16777216 % 16777216
    y3_ = wy1_ % 16777216
    v_ = (((0) % 16777216 * 16777216 + x0_ * y0_) % 281474976710656 * 1024 + (x0_ * y1_ + x1_ * y0_ + (x0_ * y2_ + x1_ * y1_ + x2_ * y0_) // 16777216) // 16384) % 288230376151711744
    return v_ if factor(p_) == factor(r_) else 288230376151711744 - v_
def rounded0(p_: Nat) -> Nat:
    i_ = (p_ - 1) // 3129
    j_ = (p_ - 1) % 3129
    return (constants(0) + sum(middle0(locate(lookup(2 * t), i_, j_), locate(lookup(2 * t + 1), i_, j_)) for t in range(32))) // 256 % 1125899906842624
def middle1(p_: Nat, r_: Nat) -> Nat:
    wx0_ = factor(p_ + 1)
    x0_ = wx0_ // 16777216 % 16777216
    x1_ = wx0_ % 16777216
    wy0_ = factor(r_ + 1)
    y0_ = wy0_ // 16777216 % 16777216
    y1_ = wy0_ % 16777216
    wx1_ = factor(p_ + 2)
    x2_ = wx1_ // 16777216 % 16777216
    x3_ = wx1_ % 16777216
    wy1_ = factor(r_ + 2)
    y2_ = wy1_ // 16777216 % 16777216
    y3_ = wy1_ % 16777216
    wx2_ = factor(p_ + 3)
    x4_ = wx2_ // 16777216 % 16777216
    x5_ = wx2_ % 16777216
    wy2_ = factor(r_ + 3)
    y4_ = wy2_ // 16777216 % 16777216
    y5_ = wy2_ % 16777216
    v_ = (((x0_ * y1_ + x1_ * y0_) % 16777216 * 16777216 + x0_ * y2_ + x1_ * y1_ + x2_ * y0_) % 281474976710656 * 1024 + (x0_ * y3_ + x1_ * y2_ + x2_ * y1_ + x3_ * y0_ + (x0_ * y4_ + x1_ * y3_ + x2_ * y2_ + x3_ * y1_ + x4_ * y0_) // 16777216) // 16384) % 288230376151711744
    return v_ if factor(p_) == factor(r_) else 288230376151711744 - v_
def rounded1(p_: Nat) -> Nat:
    i_ = (p_ - 1) // 3129
    j_ = (p_ - 1) % 3129
    return (constants(1) + sum(middle1(locate(lookup(2 * t), i_, j_), locate(lookup(2 * t + 1), i_, j_)) for t in range(32))) // 256 % 1125899906842624
@table(7986276)
def pot0(u_: Nat) -> Nat:
    p_ = home(u_, cuts(0))
    old_ = 0 if p_ == 0 else rounded0(p_)
    return 0 if p_ == 0 else (rounded1(p_) + 1125899906842624 - old_ % 4 * 281474976710656) % 1125899906842624 + old_ * 281474976710656
def middle2(p_: Nat, r_: Nat) -> Nat:
    wx0_ = factor(p_ + 1)
    x0_ = wx0_ // 16777216 % 16777216
    x1_ = wx0_ % 16777216
    wy0_ = factor(r_ + 1)
    y0_ = wy0_ // 16777216 % 16777216
    y1_ = wy0_ % 16777216
    wx1_ = factor(p_ + 2)
    x2_ = wx1_ // 16777216 % 16777216
    x3_ = wx1_ % 16777216
    wy1_ = factor(r_ + 2)
    y2_ = wy1_ // 16777216 % 16777216
    y3_ = wy1_ % 16777216
    wx2_ = factor(p_ + 3)
    x4_ = wx2_ // 16777216 % 16777216
    x5_ = wx2_ % 16777216
    wy2_ = factor(r_ + 3)
    y4_ = wy2_ // 16777216 % 16777216
    y5_ = wy2_ % 16777216
    wx3_ = factor(p_ + 4)
    x6_ = wx3_ // 16777216 % 16777216
    x7_ = wx3_ % 16777216
    wy3_ = factor(r_ + 4)
    y6_ = wy3_ // 16777216 % 16777216
    y7_ = wy3_ % 16777216
    v_ = (((x0_ * y3_ + x1_ * y2_ + x2_ * y1_ + x3_ * y0_) % 16777216 * 16777216 + x0_ * y4_ + x1_ * y3_ + x2_ * y2_ + x3_ * y1_ + x4_ * y0_) % 281474976710656 * 1024 + (x0_ * y5_ + x1_ * y4_ + x2_ * y3_ + x3_ * y2_ + x4_ * y1_ + x5_ * y0_ + (x0_ * y6_ + x1_ * y5_ + x2_ * y4_ + x3_ * y3_ + x4_ * y2_ + x5_ * y1_ + x6_ * y0_) // 16777216) // 16384) % 288230376151711744
    return v_ if factor(p_) == factor(r_) else 288230376151711744 - v_
def rounded2(p_: Nat) -> Nat:
    i_ = (p_ - 1) // 3129
    j_ = (p_ - 1) % 3129
    return (constants(2) + sum(middle2(locate(lookup(2 * t), i_, j_), locate(lookup(2 * t + 1), i_, j_)) for t in range(32))) // 256 % 1125899906842624
@table(7986276)
def pot1(u_: Nat) -> Nat:
    p_ = home(u_, cuts(1))
    old_ = pot0(u_)
    return 0 if p_ == 0 else (rounded2(p_) + 1125899906842624 - old_ % 4 * 281474976710656) % 1125899906842624
# Left out here: 1260 repetitive lines, which define middle3, rounded3, pot2, middle4, rounded4, pot3, middle5, rounded5, pot4, middle6, rounded6, pot5 and more.

@table(1996569)
def level(p_: Nat) -> Nat:
    u_ = 4 * place(p_ // 1413, p_ % 1413)
    return turn((levelOf(pot0(u_ + 0) // 52776558133248)) + (levelOf(pot0(u_ + 1) // 52776558133248)) * 65536 + (levelOf(pot0(u_ + 2) // 52776558133248)) * 4294967296 + (levelOf(pot0(u_ + 3) // 52776558133248)) * 281474976710656, p_ // 1413 % 2, p_ % 1413 % 2)
@table(176154)
def kernel(u_: Nat) -> Nat:
    t_ = u_ % 17
    k_ = u_ // 17 % 157
    return kernels((u_ // 2669 * 79 + min(k_, 157 - k_)) * 9 + (17 - t_ if 2 * k_ < 157 else t_ + 1) % 9)
@table(4239)
def weight4(u_: Nat) -> Nat:
    return (weights(4 * u_ + 0)) + (weights(4 * u_ + 1)) * 65536 + (weights(4 * u_ + 2)) * 4294967296 + (weights(4 * u_ + 3)) * 281474976710656
def forth(s_: Nat, l_: Nat, z0_: Nat, z1_: Nat, z2_: Nat, z3_: Nat, z4_: Nat, z5_: Nat, z6_: Nat, z7_: Nat, z8_: Nat, z9_: Nat, z10_: Nat, z11_: Nat, z12_: Nat) -> Nat:
    y0_ = z0_ % 4294967296 if l_ == 0 else z0_ // 4294967296
    y1_ = z1_ % 4294967296 if l_ == 0 else z1_ // 4294967296
    y2_ = z2_ % 4294967296 if l_ == 0 else z2_ // 4294967296
    y3_ = z3_ % 4294967296 if l_ == 0 else z3_ // 4294967296
    y4_ = z4_ % 4294967296 if l_ == 0 else z4_ // 4294967296
    y5_ = z5_ % 4294967296 if l_ == 0 else z5_ // 4294967296
    y6_ = z6_ % 4294967296 if l_ == 0 else z6_ // 4294967296
    y7_ = z7_ % 4294967296 if l_ == 0 else z7_ // 4294967296
    y8_ = z8_ % 4294967296 if l_ == 0 else z8_ // 4294967296
    y9_ = z9_ % 4294967296 if l_ == 0 else z9_ // 4294967296
    y10_ = z10_ % 4294967296 if l_ == 0 else z10_ // 4294967296
    y11_ = z11_ % 4294967296 if l_ == 0 else z11_ // 4294967296
    y12_ = z12_ % 4294967296 if l_ == 0 else z12_ // 4294967296
    return ((s_ % 4294967296 * 491194447 + y0_ * 1 + y1_ * 1230947590 + y2_ * 335988729 + y3_ * 177686661 + y4_ * 260243030 + y5_ * 1233206335 + y6_ * 920975494 + y7_ * 186853784 + y8_ * 477752261 + y9_ * 409359433 + y10_ * 1275209444 + y11_ * 1274013630 + y12_ * 623606643) % 1518499919) + ((s_ // 4294967296 * 1332171270 + y0_ * 1 + y1_ * 139144829 + y2_ * 856472612 + y3_ * 857266650 + y4_ * 1153429632 + y5_ * 1038475622 + y6_ * 1242791601 + y7_ * 727937837 + y8_ * 852898140 + y9_ * 716987942 + y10_ * 459604606 + y11_ * 152640673 + y12_ * 187673629) % 1518498977) * 4294967296
def back(s_: Nat, z0_: Nat, z1_: Nat, z2_: Nat, z3_: Nat, z4_: Nat, z5_: Nat, z6_: Nat, z7_: Nat, z8_: Nat, z9_: Nat, z10_: Nat, z11_: Nat, z12_: Nat) -> Nat:
    return ((s_ % 4294967296 * 491194447 + z0_ % 4294967296 * 1 + z1_ % 4294967296 * 1230947590 + z2_ % 4294967296 * 335988729 + z3_ % 4294967296 * 177686661 + z4_ % 4294967296 * 260243030 + z5_ % 4294967296 * 1233206335 + z6_ % 4294967296 * 920975494 + z7_ % 4294967296 * 186853784 + z8_ % 4294967296 * 477752261 + z9_ % 4294967296 * 409359433 + z10_ % 4294967296 * 1275209444 + z11_ % 4294967296 * 1274013630 + z12_ % 4294967296 * 623606643) % 1518499919) + ((s_ // 4294967296 * 1332171270 + z0_ // 4294967296 * 1 + z1_ // 4294967296 * 139144829 + z2_ // 4294967296 * 856472612 + z3_ // 4294967296 * 857266650 + z4_ // 4294967296 * 1153429632 + z5_ // 4294967296 * 1038475622 + z6_ // 4294967296 * 1242791601 + z7_ // 4294967296 * 727937837 + z8_ // 4294967296 * 852898140 + z9_ // 4294967296 * 716987942 + z10_ // 4294967296 * 459604606 + z11_ // 4294967296 * 152640673 + z12_ // 4294967296 * 187673629) % 1518498977) * 4294967296
def level0(s_: Nat) -> Nat:
    return ((s_ + 373631140) % 1518499919) + ((s_ + 373604764) % 1518498977) * 4294967296
def fold(s_: Nat, k_: Nat, z0_: Nat, z1_: Nat, z2_: Nat, z3_: Nat, z4_: Nat, z5_: Nat, z6_: Nat, z7_: Nat, z8_: Nat) -> Nat:
    y0_ = kernel(k_ + 0)
    y1_ = kernel(k_ + 1)
    y2_ = kernel(k_ + 2)
    y3_ = kernel(k_ + 3)
    y4_ = kernel(k_ + 4)
    y5_ = kernel(k_ + 5)
    y6_ = kernel(k_ + 6)
    y7_ = kernel(k_ + 7)
    y8_ = kernel(k_ + 8)
    return (((s_ % 4294967296 + (z0_ % 4294967296) * (y0_ % 4294967296) + (z1_ % 4294967296) * (y1_ % 4294967296) + (z2_ % 4294967296) * (y2_ % 4294967296) + (z3_ % 4294967296) * (y3_ % 4294967296) + (z4_ % 4294967296) * (y4_ % 4294967296) + (z5_ % 4294967296) * (y5_ % 4294967296) + (z6_ % 4294967296) * (y6_ % 4294967296) + (z7_ % 4294967296) * (y7_ % 4294967296)) % 1518499919 + (z8_ % 4294967296) * (y8_ % 4294967296)) % 1518499919) + (((s_ // 4294967296 + (z0_ // 4294967296) * (y0_ // 4294967296) + (z1_ // 4294967296) * (y1_ // 4294967296) + (z2_ // 4294967296) * (y2_ // 4294967296) + (z3_ // 4294967296) * (y3_ // 4294967296) + (z4_ // 4294967296) * (y4_ // 4294967296) + (z5_ // 4294967296) * (y5_ // 4294967296) + (z6_ // 4294967296) * (y6_ // 4294967296) + (z7_ // 4294967296) * (y7_ // 4294967296)) % 1518498977 + (z8_ // 4294967296) * (y8_ // 4294967296)) % 1518498977) * 4294967296
def times(s_: Nat, c_: Nat, a_: Nat, b_: Nat, e_: Nat, f_: Nat, w0_: Nat, w1_: Nat, w2_: Nat, w3_: Nat) -> Nat:
    u0_ = (a_ % 4294967296 + a_ // 4294967296 + b_ % 4294967296 + b_ // 4294967296 - 805306368) // 4
    u1_ = (268435456 + a_ % 4294967296 + b_ % 4294967296 - (a_ // 4294967296 + b_ // 4294967296)) // 4
    u2_ = (268435456 + a_ % 4294967296 + a_ // 4294967296 - (b_ % 4294967296 + b_ // 4294967296)) // 4
    u3_ = (268435456 + a_ % 4294967296 + b_ // 4294967296 - (a_ // 4294967296 + b_ % 4294967296)) // 4
    v0_ = (e_ % 4294967296 + e_ // 4294967296 + f_ % 4294967296 + f_ // 4294967296 - 805306368) // 4
    v1_ = (268435456 + e_ % 4294967296 + f_ % 4294967296 - (e_ // 4294967296 + f_ // 4294967296)) // 4
    v2_ = (268435456 + e_ % 4294967296 + e_ // 4294967296 - (f_ % 4294967296 + f_ // 4294967296)) // 4
    v3_ = (268435456 + e_ % 4294967296 + f_ // 4294967296 - (e_ // 4294967296 + f_ % 4294967296)) // 4
    return s_ + 67108864 * (w0_ // 16777216 + w0_ % 16777216 + w1_ // 16777216 + w1_ % 16777216 + w2_ // 16777216 + w2_ % 16777216 + w3_ // 16777216 + w3_ % 16777216) - (w0_ // 16777216 * u0_ + w0_ % 16777216 * v0_ + w1_ // 16777216 * (u1_ if c_ % 2 == 0 else 134217728 - u1_) + w1_ % 16777216 * (v1_ if c_ % 2 == 0 else 134217728 - v1_) + w2_ // 16777216 * (u2_ if c_ < 2 else 134217728 - u2_) + w2_ % 16777216 * (v2_ if c_ < 2 else 134217728 - v2_) + w3_ // 16777216 * (u3_ if c_ % 3 == 0 else 134217728 - u3_) + w3_ % 16777216 * (v3_ if c_ % 3 == 0 else 134217728 - v3_))
def gather(s_: Nat, c_: Nat, a_: Nat, b_: Nat, p_: Nat, old_: Nat, x_: Nat, y_: Nat) -> Nat:
    w0_ = pot0(p_ + 0)
    w1_ = pot0(p_ + 1)
    w2_ = pot0(p_ + 2)
    w3_ = pot0(p_ + 3)
    u0_ = (a_ % 4294967296 + a_ // 4294967296 + b_ % 4294967296 + b_ // 4294967296 - 805306368) // 4
    u1_ = (268435456 + a_ % 4294967296 + b_ % 4294967296 - (a_ // 4294967296 + b_ // 4294967296)) // 4
    u2_ = (268435456 + a_ % 4294967296 + a_ // 4294967296 - (b_ % 4294967296 + b_ // 4294967296)) // 4
    u3_ = (268435456 + a_ % 4294967296 + b_ // 4294967296 - (a_ // 4294967296 + b_ % 4294967296)) // 4
    v0_ = u0_
    v1_ = (u1_ if c_ % 2 == 0 else 134217728 - u1_)
    v2_ = (u2_ if c_ < 2 else 134217728 - u2_)
    v3_ = (u3_ if c_ % 3 == 0 else 134217728 - u3_)
    return (((s_ + old_ % 4294967296 * 16777216 + x_ % 4294967296 + y_ % 4294967296 + 777379453) % 1518499919 + (w0_ + 480887775) % 1518499919 * (1585608783 - v0_) + (w1_ + 480887775) % 1518499919 * (1585608783 - v1_) + (w2_ + 480887775) % 1518499919 * (1585608783 - v2_) + (w3_ + 480887775) % 1518499919 * (1585608783 - v3_)) % 1518499919) + (((s_ + old_ // 4294967296 * 16777216 + x_ // 4294967296 + y_ // 4294967296 + 776623498) % 1518498977 + (w0_ + 421553404) % 1518498977 * (1585607841 - v0_) + (w1_ + 421553404) % 1518498977 * (1585607841 - v1_) + (w2_ + 421553404) % 1518498977 * (1585607841 - v2_) + (w3_ + 421553404) % 1518498977 * (1585607841 - v3_)) % 1518498977) * 4294967296
def mix(s_: Nat, z0_: Nat, z1_: Nat, z2_: Nat, z3_: Nat, c0_: Nat, c1_: Nat, c2_: Nat, c3_: Nat) -> Nat:
    return ((s_ % 65536 + (1099511627776 + (z0_ % 65536) * (c0_ % 65536) + (z1_ % 65536) * (c0_ // 65536 % 65536) + (z2_ % 65536) * (c0_ // 4294967296 % 65536) + (z3_ % 65536) * (c0_ // 281474976710656) - 32768 * (z0_ % 65536 + z1_ % 65536 + z2_ % 65536 + z3_ % 65536)) // 512) % 65536) + ((s_ // 65536 % 65536 + (1099511627776 + (z0_ // 65536 % 65536) * (c1_ % 65536) + (z1_ // 65536 % 65536) * (c1_ // 65536 % 65536) + (z2_ // 65536 % 65536) * (c1_ // 4294967296 % 65536) + (z3_ // 65536 % 65536) * (c1_ // 281474976710656) - 32768 * (z0_ // 65536 % 65536 + z1_ // 65536 % 65536 + z2_ // 65536 % 65536 + z3_ // 65536 % 65536)) // 512) % 65536) * 65536 + ((s_ // 4294967296 % 65536 + (1099511627776 + (z0_ // 4294967296 % 65536) * (c2_ % 65536) + (z1_ // 4294967296 % 65536) * (c2_ // 65536 % 65536) + (z2_ // 4294967296 % 65536) * (c2_ // 4294967296 % 65536) + (z3_ // 4294967296 % 65536) * (c2_ // 281474976710656) - 32768 * (z0_ // 4294967296 % 65536 + z1_ // 4294967296 % 65536 + z2_ // 4294967296 % 65536 + z3_ // 4294967296 % 65536)) // 512) % 65536) * 4294967296 + ((s_ // 281474976710656 + (1099511627776 + (z0_ // 281474976710656) * (c3_ % 65536) + (z1_ // 281474976710656) * (c3_ // 65536 % 65536) + (z2_ // 281474976710656) * (c3_ // 4294967296 % 65536) + (z3_ // 281474976710656) * (c3_ // 281474976710656) - 32768 * (z0_ // 281474976710656 + z1_ // 281474976710656 + z2_ // 281474976710656 + z3_ // 281474976710656)) // 512) % 65536) * 281474976710656
def smooth(s_: Nat, v_: Nat, g_: Nat, z0_: Nat, z1_: Nat, z2_: Nat, z3_: Nat) -> Nat:
    return mix(s_, z0_, z1_, z2_, z3_, stencils(v_ % 65536 * 7 + g_), stencils(v_ // 65536 % 65536 * 7 + g_), stencils(v_ // 4294967296 % 65536 * 7 + g_), stencils(v_ // 281474976710656 * 7 + g_))
def blend(s_: Nat, p_: Nat, w_: Nat) -> Nat:
    return mix(s_, longWaves(p_ + 0), longWaves(p_ + 1), longWaves(p_ + 2), longWaves(p_ + 3), w_, w_, w_, w_)
def opening(v_: Nat, t_: Nat, i_: Nat, j_: Nat) -> Nat:
    p_ = (t_ * 1413 + i_) * 325 + j_ * 313 // 1413
    d_ = drift(j_)
    return blend(blend(blend(((bias(v_ % 65536) + d_) % 65536) + ((bias(v_ // 65536 % 65536) + d_) % 65536) * 65536 + ((bias(v_ // 4294967296 % 65536) + d_) % 65536) * 4294967296 + ((bias(v_ // 281474976710656) + d_) % 65536) * 281474976710656, p_ + 0, weight4(j_ * 3 + 0)), p_ + 4, weight4(j_ * 3 + 1)), p_ + 8, weight4(j_ * 3 + 2))
def begin0(i_: Nat, j_: Nat, x_: Nat, y_: Nat, r0_: Nat, r1_: Nat, r2_: Nat, r3_: Nat) -> Nat:
    u_ = 4 * place(i_, j_)
    a_ = turn(x_, i_ % 2, j_ % 2)
    b_ = turn(y_, i_ % 2, j_ % 2)
    w0_ = (pot0(u_ + 0) + 150699740484129760) // 3145728
    w1_ = (pot0(u_ + 1) + 150699740484129760) // 3145728
    w2_ = (pot0(u_ + 2) + 150699740484129760) // 3145728
    w3_ = (pot0(u_ + 3) + 150699740484129760) // 3145728
    return turn(((crt(((3036999838 + r0_ % 4294967296 + r1_ % 4294967296 + r2_ % 4294967296 + r3_ % 4294967296) * 379624980 + 759249959) % 1518499919, ((3036997954 + r0_ // 4294967296 + r1_ // 4294967296 + r2_ // 4294967296 + r3_ // 4294967296) * 1138874233 + 759249488) % 1518498977) // 26388279066624 + (4611686018427387904 + w0_ * 4202496 - w0_ * (a_ % 65536 * 512 + b_ % 65536)) // 17592186044416) % 65536) + ((crt(((3036999838 + r0_ % 4294967296 + r2_ % 4294967296 - r1_ % 4294967296 - r3_ % 4294967296) * 379624980 + 759249959) % 1518499919, ((3036997954 + r0_ // 4294967296 + r2_ // 4294967296 - r1_ // 4294967296 - r3_ // 4294967296) * 1138874233 + 759249488) % 1518498977) // 26388279066624 + (4611686018427387904 + w1_ * 4202496 - w1_ * (a_ // 65536 % 65536 * 512 + b_ // 65536 % 65536)) // 17592186044416) % 65536) * 65536 + ((crt(((3036999838 + r0_ % 4294967296 + r1_ % 4294967296 - r2_ % 4294967296 - r3_ % 4294967296) * 379624980 + 759249959) % 1518499919, ((3036997954 + r0_ // 4294967296 + r1_ // 4294967296 - r2_ // 4294967296 - r3_ // 4294967296) * 1138874233 + 759249488) % 1518498977) // 26388279066624 + (4611686018427387904 + w2_ * 4202496 - w2_ * (a_ // 4294967296 % 65536 * 512 + b_ // 4294967296 % 65536)) // 17592186044416) % 65536) * 4294967296 + ((crt(((3036999838 + r0_ % 4294967296 + r3_ % 4294967296 - r1_ % 4294967296 - r2_ % 4294967296) * 379624980 + 759249959) % 1518499919, ((3036997954 + r0_ // 4294967296 + r3_ // 4294967296 - r1_ // 4294967296 - r2_ // 4294967296) * 1138874233 + 759249488) % 1518498977) // 26388279066624 + (4611686018427387904 + w3_ * 4202496 - w3_ * (a_ // 281474976710656 * 512 + b_ // 281474976710656)) // 17592186044416) % 65536) * 281474976710656, i_ % 2, j_ % 2)
def finish0(s_: Nat, v_: Nat) -> Nat:
    return (4096 if v_ % 65536 == 0 else (s_ % 65536 + 54618) % 65536 // 8) + (4096 if v_ // 65536 % 65536 == 0 else (s_ // 65536 % 65536 + 54618) % 65536 // 8) * 65536 + (4096 if v_ // 4294967296 % 65536 == 0 else (s_ // 4294967296 % 65536 + 54618) % 65536 // 8) * 4294967296 + (4096 if v_ // 281474976710656 == 0 else (s_ // 281474976710656 + 54618) % 65536 // 8) * 281474976710656
def close0(s_: Nat, v_: Nat, x_: Nat) -> Nat:
    return (8192 if v_ % 65536 == 0 else (x_ % 65536 + (s_ % 65536 + 32774) % 65536 // 4 + 8192) % 16384) + (8192 if v_ // 65536 % 65536 == 0 else (x_ // 65536 % 65536 + (s_ // 65536 % 65536 + 32774) % 65536 // 4 + 8192) % 16384) * 65536 + (8192 if v_ // 4294967296 % 65536 == 0 else (x_ // 4294967296 % 65536 + (s_ // 4294967296 % 65536 + 32774) % 65536 // 4 + 8192) % 16384) * 4294967296 + (8192 if v_ // 281474976710656 == 0 else (x_ // 281474976710656 + (s_ // 281474976710656 + 32774) % 65536 // 4 + 8192) % 16384) * 281474976710656
# Left out here: 9 repetitive lines, which define begin1.

def curve1_0_0(s_: Nat, z0_: Nat, z1_: Nat, z2_: Nat, z3_: Nat, z4_: Nat, z5_: Nat, z6_: Nat, z7_: Nat) -> Nat:
    return ((s_ % 65536 + (72057594037927936 + z0_ % 65536 * 523930 + z2_ % 65536 * 57896 + z4_ % 65536 * 20616 + z6_ % 65536 * 10347 - (z1_ % 65536 * 130713 + z3_ % 65536 * 32411 + z5_ % 65536 * 14209 + z7_ % 65536 * 7841)) // 65536) % 65536) + ((s_ // 65536 % 65536 + (72057594037927936 + z0_ // 65536 % 65536 * 523930 + z2_ // 65536 % 65536 * 57896 + z4_ // 65536 % 65536 * 20616 + z6_ // 65536 % 65536 * 10347 - (z1_ // 65536 % 65536 * 130713 + z3_ // 65536 % 65536 * 32411 + z5_ // 65536 % 65536 * 14209 + z7_ // 65536 % 65536 * 7841)) // 65536) % 65536) * 65536 + ((s_ // 4294967296 % 65536 + (72057594037927936 + z0_ // 4294967296 % 65536 * 523930 + z2_ // 4294967296 % 65536 * 57896 + z4_ // 4294967296 % 65536 * 20616 + z6_ // 4294967296 % 65536 * 10347 - (z1_ // 4294967296 % 65536 * 130713 + z3_ // 4294967296 % 65536 * 32411 + z5_ // 4294967296 % 65536 * 14209 + z7_ // 4294967296 % 65536 * 7841)) // 65536) % 65536) * 4294967296 + ((s_ // 281474976710656 + (72057594037927936 + z0_ // 281474976710656 * 523930 + z2_ // 281474976710656 * 57896 + z4_ // 281474976710656 * 20616 + z6_ // 281474976710656 * 10347 - (z1_ // 281474976710656 * 130713 + z3_ // 281474976710656 * 32411 + z5_ // 281474976710656 * 14209 + z7_ // 281474976710656 * 7841)) // 65536) % 65536) * 281474976710656
# Left out here: 139 repetitive lines, which define curve1_0_1, curve1_0_2, curve1_0_3, curve1_0_4, finish1, close1, begin2, curve2_1_0, curve2_1_1, curve2_1_2, curve2_1_3, curve2_1_4 and more.

def curve(s_: Nat, g_: Nat, z0_: Nat, z1_: Nat, z2_: Nat, z3_: Nat, z4_: Nat, z5_: Nat, z6_: Nat, z7_: Nat) -> Nat:
    return (((((curve1_0_0(s_, z0_, z1_, z2_, z3_, z4_, z5_, z6_, z7_) if g_ < 1 else (curve1_0_1(s_, z0_, z1_, z2_, z3_, z4_, z5_, z6_, z7_) if g_ < 2 else curve1_0_2(s_, z0_, z1_, z2_, z3_, z4_, z5_, z6_, z7_))) if g_ < 3 else (curve1_0_3(s_, z0_, z1_, z2_, z3_, z4_, z5_, z6_, z7_) if g_ < 4 else (curve1_0_4(s_, z0_, z1_, z2_, z3_, z4_, z5_, z6_, z7_) if g_ < 5 else curve2_1_0(s_, z0_, z1_, z2_, z3_, z4_, z5_, z6_, z7_)))) if g_ < 6 else ((curve2_1_1(s_, z0_, z1_, z2_, z3_, z4_, z5_, z6_, z7_) if g_ < 7 else (curve2_1_2(s_, z0_, z1_, z2_, z3_, z4_, z5_, z6_, z7_) if g_ < 8 else curve2_1_3(s_ … (2964 more characters)
def down0(p_: Nat) -> Nat:
    return (p_ // 1413 + 2826) % 2826
def across0(p_: Nat) -> Nat:
    return (p_ % 1413 + 2826) % 2826
def at0(i_: Nat, j_: Nat) -> Nat:
    return (i_ + 0) * 1413 + j_ + 0
def down64(p_: Nat) -> Nat:
    return (p_ // 1541 + 2762) % 2826
def across64(p_: Nat) -> Nat:
    return (p_ % 1541 + 2762) % 2826
def at64(i_: Nat, j_: Nat) -> Nat:
    return (i_ + 64) * 1541 + j_ + 64
def down7(p_: Nat) -> Nat:
    return (p_ // 1427 + 2819) % 2826
def across7(p_: Nat) -> Nat:
    return (p_ % 1427 + 2819) % 2826
def at7(i_: Nat, j_: Nat) -> Nat:
    return (i_ + 7) * 1427 + j_ + 7
def down40(p_: Nat) -> Nat:
    return (p_ // 1493 + 2786) % 2826
def across40(p_: Nat) -> Nat:
    return (p_ % 1493 + 2786) % 2826
def at40(i_: Nat, j_: Nat) -> Nat:
    return (i_ + 40) * 1493 + j_ + 40
def down104(p_: Nat) -> Nat:
    return (p_ // 1621 + 2722) % 2826
def across104(p_: Nat) -> Nat:
    return (p_ % 1621 + 2722) % 2826
def at104(i_: Nat, j_: Nat) -> Nat:
    return (i_ + 104) * 1621 + j_ + 104
def digit(x_: Nat, y_: Nat, z_: Nat, i_: Nat, j_: Nat, c_: Nat) -> Nat:
    xt_ = turn(x_, i_ % 2, j_ % 2)
    yt_ = turn(y_, i_ % 2, j_ % 2)
    zt_ = turn(z_, i_ % 2, j_ % 2)
    d0_ = xt_ % 65536 * 4096 + yt_ % 65536 * 8 + zt_ % 65536
    d1_ = xt_ // 65536 % 65536 * 4096 + yt_ // 65536 % 65536 * 8 + zt_ // 65536 % 65536
    d2_ = xt_ // 4294967296 % 65536 * 4096 + yt_ // 4294967296 % 65536 * 8 + zt_ // 4294967296 % 65536
    d3_ = xt_ // 281474976710656 * 4096 + yt_ // 281474976710656 * 8 + zt_ // 281474976710656
    return (133922816 + d0_ + d1_ + d2_ + d3_ if c_ == 0 else 268435456 + d0_ + d1_ - (d2_ + d3_)) + (268435456 + d0_ + d2_ - (d1_ + d3_) if c_ == 0 else 268435456 + d0_ + d3_ - (d1_ + d2_)) * 4294967296
def source(u_: Nat) -> Nat:
    l_ = u_ // 1413 % 1413
    return 2 * ((l_ // 157 * 9 + u_ % 9) * 24649 + l_ % 157 * 157 if u_ < 7986276 else (u_ % 9 * 9 + l_ // 157) * 24649 + l_ % 157) + u_ // 3993138 % 2
def offset(u_: Nat) -> Nat:
    return ((u_ // 1996569 % 2 if u_ < 7986276 else u_ // 3993138 % 2) * 157 + u_ % 157) * 17 + 8 - u_ // 157 % 9
def alongx(u_: Nat) -> Nat:
    return ((u_ // 221841 * 157 + u_ // 157 % 157) * 9 + u_ // 24649 % 9) * 157
def alongy(u_: Nat) -> Nat:
    return ((((4 + u_ // 1996569) * 9 + u_ // 24649 % 9) * 157 + u_ % 157) * 9 + u_ // 221841 % 9) * 157
@table(2036329)
def res0_0(k_: Nat) -> Nat:
    I_ = down7(k_)
    J_ = across7(k_)
    i_ = I_ % 1413
    j_ = J_ % 1413
    u_ = place(i_, j_)
    return turn(finish0(begin0(i_, j_, 2305878194122661888, 2305878194122661888, 0, 0, 0, 0), level(at0(i_, j_))), I_ // 1413, J_ // 1413)
def qres0_0(p_: Nat, u_: Nat, v_: Nat) -> Nat:
    return res0_0(p_ + u_) + res0_0(p_ - u_) + res0_0(p_ + v_) + res0_0(p_ - v_)
def orbit0_0(p_: Nat, c_: Nat) -> Nat:
    a_ = c_ % 16
    b_ = c_ // 16 % 16
    return (2 * res0_0(p_) if a_ == 0 else qres0_0(p_, a_ * 1427, a_)) if b_ == 0 else qres0_0(p_, a_ * 1427 + b_, b_ * 1427 - a_) + (0 if a_ == b_ else qres0_0(p_, b_ * 1427 + a_, a_ * 1427 - b_))
def ring0_0(s_: Nat, v_: Nat, p_: Nat, c_: Nat) -> Nat:
    return smooth(s_, v_, c_ // 4294967296, orbit0_0(p_, c_ // 1), orbit0_0(p_, c_ // 256), orbit0_0(p_, c_ // 65536), orbit0_0(p_, c_ // 16777216))
@table(2229049)
def sol0_0(k_: Nat) -> Nat:
    I_ = down40(k_)
    J_ = across40(k_)
    i_ = I_ % 1413
    j_ = J_ % 1413
    v_ = level(at0(i_, j_))
    p_ = at7(i_, j_)
    return turn(close0(ring0_0(ring0_0(ring0_0(ring0_0(ring0_0(ring0_0(ring0_0(opening(v_, 0, i_, j_), v_, p_, 34668800), v_, p_, 4613939730), v_, p_, 9446884387), v_, p_, 13240632612), v_, p_, 17284023333), v_, p_, 22385337878), v_, p_, 26949785351), v_, 2305878194122661888), I_ // 1413, J_ // 1413)
def qsol0_0(p_: Nat, u_: Nat, v_: Nat) -> Nat:
    return sol0_0(p_ + u_) + sol0_0(p_ - u_) + sol0_0(p_ + v_) + sol0_0(p_ - v_)
def cross0_0(s_: Nat, p_: Nat, c_: Nat) -> Nat:
    u_ = c_ % 1024
    return curve(s_, c_ // 1024, qsol0_0(p_, u_ + 1, (u_ + 1) * 1493), qsol0_0(p_, u_ + 2, (u_ + 2) * 1493), qsol0_0(p_, u_ + 3, (u_ + 3) * 1493), qsol0_0(p_, u_ + 4, (u_ + 4) * 1493), qsol0_0(p_, u_ + 5, (u_ + 5) * 1493), qsol0_0(p_, u_ + 6, (u_ + 6) * 1493), qsol0_0(p_, u_ + 7, (u_ + 7) * 1493), qsol0_0(p_, u_ + 8, (u_ + 8) * 1493))
@table(2036329)
def res0_1(k_: Nat) -> Nat:
    I_ = down7(k_)
    J_ = across7(k_)
    i_ = I_ % 1413
    j_ = J_ % 1413
    u_ = place(i_, j_)
    p0_ = at40(i_, j_)
    return turn(finish1(cross0_0(cross0_0(cross0_0(cross0_0(cross0_0(begin1(i_, j_, sol0_0(at40(i_, j_)), 2305878194122661888, 0, 0, 0, 0), p0_, 0), p0_, 1032), p0_, 2064), p0_, 3096), p0_, 4128), level(at0(i_, j_))), I_ // 1413, J_ // 1413)
def qres0_1(p_: Nat, u_: Nat, v_: Nat) -> Nat:
    return res0_1(p_ + u_) + res0_1(p_ - u_) + res0_1(p_ + v_) + res0_1(p_ - v_)
def orbit0_1(p_: Nat, c_: Nat) -> Nat:
    a_ = c_ % 16
    b_ = c_ // 16 % 16
    return (2 * res0_1(p_) if a_ == 0 else qres0_1(p_, a_ * 1427, a_)) if b_ == 0 else qres0_1(p_, a_ * 1427 + b_, b_ * 1427 - a_) + (0 if a_ == b_ else qres0_1(p_, b_ * 1427 + a_, a_ * 1427 - b_))
def ring0_1(s_: Nat, v_: Nat, p_: Nat, c_: Nat) -> Nat:
    return smooth(s_, v_, c_ // 4294967296, orbit0_1(p_, c_ // 1), orbit0_1(p_, c_ // 256), orbit0_1(p_, c_ // 65536), orbit0_1(p_, c_ // 16777216))
@table(2627641)
def sol0_1(k_: Nat) -> Nat:
    I_ = down104(k_)
    J_ = across104(k_)
    i_ = I_ % 1413
    j_ = J_ % 1413
    v_ = level(at0(i_, j_))
    p_ = at7(i_, j_)
    return turn(close1(ring0_1(ring0_1(ring0_1(ring0_1(ring0_1(ring0_1(ring0_1(opening(v_, 1, i_, j_), v_, p_, 34668800), v_, p_, 4613939730), v_, p_, 9446884387), v_, p_, 13240632612), v_, p_, 17284023333), v_, p_, 22385337878), v_, p_, 26949785351), v_, sol0_0(at40(i_, j_))), I_ // 1413, J_ // 1413)
# Left out here: 95 repetitive lines, which define qsol0_1, cross0_1, res0_2, qres0_2, orbit0_2, ring0_2, sol0_2, qsol0_2, cross0_2, res0_3, qres0_3, orbit0_3 and more.

@table(3993138)
def dig0(u_: Nat) -> Nat:
    i_ = rowOf(u_ // 2, 0) % 1413
    j_ = columnOf(u_ // 2, 0) % 1413
    return digit(sol0_1(at104(i_, j_)), sol0_3(at64(i_, j_)), sol0_4(at0(i_, j_)), i_, j_, u_ % 2)
def ahead1(s_: Nat, p_: Nat, d_: Nat, k_: Nat, l_: Nat, t_: Nat) -> Nat:
    top_ = p_ + 156 * d_
    o0_ = 24648 - t_ * k_
    o1_ = o0_ - k_
    o2_ = o1_ - k_
    o3_ = o2_ - k_
    o4_ = o3_ - k_
    o5_ = o4_ - k_
    o6_ = o5_ - k_
    o7_ = o6_ - k_
    o8_ = o7_ - k_
    o9_ = o8_ - k_
    o10_ = o9_ - k_
    o11_ = o10_ - k_
    o12_ = o11_ - k_
    return forth(s_, l_, dig0(top_ - o0_ % 157 * d_), dig0(top_ - o1_ % 157 * d_), dig0(top_ - o2_ % 157 * d_), dig0(top_ - o3_ % 157 * d_), dig0(top_ - o4_ % 157 * d_), dig0(top_ - o5_ % 157 * d_), dig0(top_ - o6_ % 157 * d_), dig0(top_ - o7_ % 157 * d_), dig0(top_ - o8_ % 157 * d_), dig0(top_ - o9_ % 157 * d_), dig0(top_ - o10_ % 157 * d_), dig0(top_ - o11_ % 157 * d_), dig0(top_ - o12_ % 157 * d_))
@table(15972552)
def hat0(u_: Nat) -> Nat:
    p_ = source(u_)
    d_ = 2 if u_ < 7986276 else 314
    k_ = inverse(u_ // 9 % 157)
    l_ = u_ // 1996569 % 2
    return level0(sum(part(dig0(p_ + a * d_), l_) for a in range(157))) if k_ == 0 else ahead1(ahead1(ahead1(ahead1(ahead1(ahead1(ahead1(ahead1(ahead1(ahead1(ahead1(ahead1(part(dig0(p_ + (157 - k_) * d_), l_) * 4294967297, p_, d_, k_, l_, 143), p_, d_, k_, l_, 130), p_, d_, k_, l_, 117), p_, d_, k_, l_, 104), p_, d_, k_, l_, 91), p_, d_, k_, l_, 78), p_, d_, k_, l_, 65), p_, d_, k_, l_, 52), p_, d_, k_, l_, 39), p_, d_, k_, l_, 26), p_, d_, k_, l_, 13), p_, d_, k_, l_, 0)
def conv0(s_: Nat, p_: Nat, k_: Nat) -> Nat:
    return fold(s_, k_, hat0(p_ + 0), hat0(p_ + 1), hat0(p_ + 2), hat0(p_ + 3), hat0(p_ + 4), hat0(p_ + 5), hat0(p_ + 6), hat0(p_ + 7), hat0(p_ + 8))
@table(15972552)
def prod1(u_: Nat) -> Nat:
    p_ = u_ // 1413 * 1413 + u_ % 157 * 9
    k_ = offset(u_)
    return conv0(0, p_, k_ + 5338)
def behind1(s_: Nat, p_: Nat, k_: Nat, t_: Nat) -> Nat:
    top_ = p_ + 156
    o0_ = 24648 - t_ * k_
    o1_ = o0_ - k_
    o2_ = o1_ - k_
    o3_ = o2_ - k_
    o4_ = o3_ - k_
    o5_ = o4_ - k_
    o6_ = o5_ - k_
    o7_ = o6_ - k_
    o8_ = o7_ - k_
    o9_ = o8_ - k_
    o10_ = o9_ - k_
    o11_ = o10_ - k_
    o12_ = o11_ - k_
    return back(s_, prod1(top_ - o0_ % 157), prod1(top_ - o1_ % 157), prod1(top_ - o2_ % 157), prod1(top_ - o3_ % 157), prod1(top_ - o4_ % 157), prod1(top_ - o5_ % 157), prod1(top_ - o6_ % 157), prod1(top_ - o7_ % 157), prod1(top_ - o8_ % 157), prod1(top_ - o9_ % 157), prod1(top_ - o10_ % 157), prod1(top_ - o11_ % 157), prod1(top_ - o12_ % 157))
def second1(p_: Nat, a_: Nat) -> Nat:
    k_ = 157 - inverse(a_)
    return (sum(prod1(p_ + t) % 4294967296 for t in range(157)) % 1518499919) + (sum(prod1(p_ + t) // 4294967296 for t in range(157)) % 1518498977) * 4294967296 if a_ == 0 else behind1(behind1(behind1(behind1(behind1(behind1(behind1(behind1(behind1(behind1(behind1(behind1(prod1(p_ + 157 - k_), p_, k_, 143), p_, k_, 130), p_, k_, 117), p_, k_, 104), p_, k_, 91), p_, k_, 78), p_, k_, 65), p_, k_, 52), p_, k_, 39), p_, k_, 26), p_, k_, 13), p_, k_, 0)
@table(7986276)
def rest1(u_: Nat) -> Nat:
    c_ = u_ // 1996569
    p_ = u_ % 1996569 * 2
    p1_ = p_ + 1
    w0_ = 2 * p_ + 0
    w1_ = 2 * p_ + 1
    w2_ = 2 * p_ + 2
    w3_ = 2 * p_ + 3
    return gather(1152921504606846976, c_, dig0(p_), dig0(p1_), w0_, 0, second1(alongx(u_), u_ % 157), second1(alongy(u_), u_ // 157 % 157))
@table(2036329)
def res1_0(k_: Nat) -> Nat:
    I_ = down7(k_)
    J_ = across7(k_)
    i_ = I_ % 1413
    j_ = J_ % 1413
    u_ = place(i_, j_)
    return turn(finish0(begin0(i_, j_, 2305878194122661888, 2305878194122661888, rest1(u_ + 0), rest1(u_ + 1996569), rest1(u_ + 3993138), rest1(u_ + 5989707)), level(at0(i_, j_))), I_ // 1413, J_ // 1413)
# Left out here: 84 repetitive lines, which define qres1_0, orbit1_0, ring1_0, sol1_0, qsol1_0, cross1_0, res1_1, qres1_1, orbit1_1, ring1_1, sol1_1, qsol1_1 and more.

@table(2036329)
def res1_3(k_: Nat) -> Nat:
    I_ = down7(k_)
    J_ = across7(k_)
    i_ = I_ % 1413
    j_ = J_ % 1413
    u_ = place(i_, j_)
    p1_ = at104(i_, j_)
    p2_ = at40(i_, j_)
    return turn(finish3(cross1_2(cross1_2(cross1_2(cross1_2(cross1_2(cross1_1(cross1_1(cross1_1(cross1_1(cross1_1(cross1_1(cross1_1(cross1_1(cross1_1(cross1_1(begin3(i_, j_, sol1_1(at104(i_, j_)), sol1_2(at40(i_, j_)), rest1(u_ + 0), rest1(u_ + 1996569), rest1(u_ + 3993138), rest1(u_ + 5989707)), p1_, 13312), p1_, 14344), p1_, 15376), p1_, 16408), p1_, 17440), p1_, 18472), p1_, 19504), p1_, 20536), p1_, 21568), p1_, 22600), p2_, 23552), p2_, 24584), p2_, 25616), p2_, 26648), p2_, 27680), level(at0(i_, j_))), I_ // 1413, J_ // 1413)
# Left out here: 79 repetitive lines, which define qres1_3, orbit1_3, ring1_3, sol1_3, qsol1_3, cross1_3, res1_4, qres1_4, orbit1_4, ring1_4, sol1_4, dig1 and more.

@table(15972552)
def prod2(u_: Nat) -> Nat:
    p_ = u_ // 1413 * 1413 + u_ % 157 * 9
    k_ = offset(u_)
    return conv1(conv0(0, p_, k_ + 10676), p_, k_ + 5338)
def behind2(s_: Nat, p_: Nat, k_: Nat, t_: Nat) -> Nat:
    top_ = p_ + 156
    o0_ = 24648 - t_ * k_
    o1_ = o0_ - k_
    o2_ = o1_ - k_
    o3_ = o2_ - k_
    o4_ = o3_ - k_
    o5_ = o4_ - k_
    o6_ = o5_ - k_
    o7_ = o6_ - k_
    o8_ = o7_ - k_
    o9_ = o8_ - k_
    o10_ = o9_ - k_
    o11_ = o10_ - k_
    o12_ = o11_ - k_
    return back(s_, prod2(top_ - o0_ % 157), prod2(top_ - o1_ % 157), prod2(top_ - o2_ % 157), prod2(top_ - o3_ % 157), prod2(top_ - o4_ % 157), prod2(top_ - o5_ % 157), prod2(top_ - o6_ % 157), prod2(top_ - o7_ % 157), prod2(top_ - o8_ % 157), prod2(top_ - o9_ % 157), prod2(top_ - o10_ % 157), prod2(top_ - o11_ % 157), prod2(top_ - o12_ % 157))
def second2(p_: Nat, a_: Nat) -> Nat:
    k_ = 157 - inverse(a_)
    return (sum(prod2(p_ + t) % 4294967296 for t in range(157)) % 1518499919) + (sum(prod2(p_ + t) // 4294967296 for t in range(157)) % 1518498977) * 4294967296 if a_ == 0 else behind2(behind2(behind2(behind2(behind2(behind2(behind2(behind2(behind2(behind2(behind2(behind2(prod2(p_ + 157 - k_), p_, k_, 143), p_, k_, 130), p_, k_, 117), p_, k_, 104), p_, k_, 91), p_, k_, 78), p_, k_, 65), p_, k_, 52), p_, k_, 39), p_, k_, 26), p_, k_, 13), p_, k_, 0)
@table(7986276)
def rest2(u_: Nat) -> Nat:
    c_ = u_ // 1996569
    p_ = u_ % 1996569 * 2
    p1_ = p_ + 1
    w0_ = 2 * p_ + 0
    w1_ = 2 * p_ + 1
    w2_ = 2 * p_ + 2
    w3_ = 2 * p_ + 3
    return gather(times(1152921504606846976, c_, dig0(p_), dig0(p1_), 1152921504875282432, 1152921504875282432, pot1(w0_), pot1(w1_), pot1(w2_), pot1(w3_)), c_, dig1(p_), dig1(p1_), w0_, rest1(u_), second2(alongx(u_), u_ % 157), second2(alongy(u_), u_ // 157 % 157))
# Left out here: 181 repetitive lines, which define res2_0, qres2_0, orbit2_0, ring2_0, sol2_0, qsol2_0, cross2_0, res2_1, qres2_1, orbit2_1, ring2_1, sol2_1 and more.

@table(15972552)
def prod3(u_: Nat) -> Nat:
    p_ = u_ // 1413 * 1413 + u_ % 157 * 9
    k_ = offset(u_)
    return conv2(conv1(conv0(0, p_, k_ + 16014), p_, k_ + 10676), p_, k_ + 5338)
def behind3(s_: Nat, p_: Nat, k_: Nat, t_: Nat) -> Nat:
    top_ = p_ + 156
    o0_ = 24648 - t_ * k_
    o1_ = o0_ - k_
    o2_ = o1_ - k_
    o3_ = o2_ - k_
    o4_ = o3_ - k_
    o5_ = o4_ - k_
    o6_ = o5_ - k_
    o7_ = o6_ - k_
    o8_ = o7_ - k_
    o9_ = o8_ - k_
    o10_ = o9_ - k_
    o11_ = o10_ - k_
    o12_ = o11_ - k_
    return back(s_, prod3(top_ - o0_ % 157), prod3(top_ - o1_ % 157), prod3(top_ - o2_ % 157), prod3(top_ - o3_ % 157), prod3(top_ - o4_ % 157), prod3(top_ - o5_ % 157), prod3(top_ - o6_ % 157), prod3(top_ - o7_ % 157), prod3(top_ - o8_ % 157), prod3(top_ - o9_ % 157), prod3(top_ - o10_ % 157), prod3(top_ - o11_ % 157), prod3(top_ - o12_ % 157))
def second3(p_: Nat, a_: Nat) -> Nat:
    k_ = 157 - inverse(a_)
    return (sum(prod3(p_ + t) % 4294967296 for t in range(157)) % 1518499919) + (sum(prod3(p_ + t) // 4294967296 for t in range(157)) % 1518498977) * 4294967296 if a_ == 0 else behind3(behind3(behind3(behind3(behind3(behind3(behind3(behind3(behind3(behind3(behind3(behind3(prod3(p_ + 157 - k_), p_, k_, 143), p_, k_, 130), p_, k_, 117), p_, k_, 104), p_, k_, 91), p_, k_, 78), p_, k_, 65), p_, k_, 52), p_, k_, 39), p_, k_, 26), p_, k_, 13), p_, k_, 0)
@table(7986276)
def rest3(u_: Nat) -> Nat:
    c_ = u_ // 1996569
    p_ = u_ % 1996569 * 2
    p1_ = p_ + 1
    w0_ = 2 * p_ + 0
    w1_ = 2 * p_ + 1
    w2_ = 2 * p_ + 2
    w3_ = 2 * p_ + 3
    return gather(times(1152921504606846976, c_, dig1(p_), dig1(p1_), dig0(p_), dig0(p1_), pot1(w0_), pot1(w1_), pot1(w2_), pot1(w3_)), c_, dig2(p_), dig2(p1_), w0_, rest2(u_), second3(alongx(u_), u_ % 157), second3(alongy(u_), u_ // 157 % 157))
# Left out here: 181 repetitive lines, which define res3_0, qres3_0, orbit3_0, ring3_0, sol3_0, qsol3_0, cross3_0, res3_1, qres3_1, orbit3_1, ring3_1, sol3_1 and more.

@table(15972552)
def prod4(u_: Nat) -> Nat:
    p_ = u_ // 1413 * 1413 + u_ % 157 * 9
    k_ = offset(u_)
    return conv3(conv2(conv1(conv0(0, p_, k_ + 21352), p_, k_ + 16014), p_, k_ + 10676), p_, k_ + 5338)
# Left out here: 6205 repetitive lines, which define behind4, second4, rest4, res4_0, qres4_0, orbit4_0, ring4_0, sol4_0, qsol4_0, cross4_0, res4_1, qres4_1 and more.

def guess0(s_: Nat, l_: Nat, z0_: Nat, z1_: Nat, z2_: Nat, z3_: Nat, z4_: Nat, z5_: Nat, z6_: Nat, z7_: Nat) -> Nat:
    return s_ + z1_ % 4294967296 * 401557089 + z3_ % 4294967296 * 99571250 + z5_ % 4294967296 * 43653906 + z7_ % 4294967296 * 24089795 - (z0_ % 4294967296 * 1609515626 + z2_ % 4294967296 * 177862565 + z4_ % 4294967296 * 63335489 + z6_ % 4294967296 * 31788644) if l_ == 0 else s_ + z0_ // 4294967296 * 1609515626 + z1_ // 4294967296 * 401557089 + z2_ // 4294967296 * 177862565 + z3_ // 4294967296 * 99571250 + z4_ // 4294967296 * 63335489 + z5_ // 4294967296 * 43653906 + z6_ // 4294967296 * 31788644 + z7_ // 4294967296 * 24089795 - (0)
# Left out here: 24 repetitive lines, which define guess1, guess2, guess3, guess4, guess5, guess6, guess7, guess8, guess9, guess10, guess11, guess12.

def guess(s_: Nat, l_: Nat, g_: Nat, z0_: Nat, z1_: Nat, z2_: Nat, z3_: Nat, z4_: Nat, z5_: Nat, z6_: Nat, z7_: Nat) -> Nat:
    return (((guess0(s_, l_, z0_, z1_, z2_, z3_, z4_, z5_, z6_, z7_) if g_ < 1 else (guess1(s_, l_, z0_, z1_, z2_, z3_, z4_, z5_, z6_, z7_) if g_ < 2 else guess2(s_, l_, z0_, z1_, z2_, z3_, z4_, z5_, z6_, z7_))) if g_ < 3 else (guess3(s_, l_, z0_, z1_, z2_, z3_, z4_, z5_, z6_, z7_) if g_ < 4 else (guess4(s_, l_, z0_, z1_, z2_, z3_, z4_, z5_, z6_, z7_) if g_ < 5 else guess5(s_, l_, z0_, z1_, z2_, z3_, z4_, z5_, z6_, z7_)))) if g_ < 6 else ((guess6(s_, l_, z0_, z1_, z2_, z3_, z4_, z5_, z6_, z7_) if g_ < 7 else (guess7(s_, l_, z0_, z1_, z2_, z3_, z4_, z5_, z6_, z7_) if g_ < 8 else guess8(s_, l_, z0_, z1_, z2_, z3_, z4_, z5_, z6_, z7_))) if g_ < 9 else ((guess9(s_, l_, z0_, z1_, z2_, z3_, z4_, z5_, z6_, z7_) if g_ < 10 else guess10(s_, l_, z0_, z1_, z2_, z3_, z4_, z5_, z6_, z7_)) if g_ < 11 else (guess11(s_, l_, z0_, z1_, z2_, z3_, z4_, z5_, z6_, z7_) if g_ < 12 else guess12(s_, l_, z0_, z1_, z2_, z3_, z4_, z5_, z6_, z7_)))))
def centre96(z_: Nat, l_: Nat) -> Nat:
    return 4611686036949434368 + z_ % 4294967296 * 2648254309 if l_ == 0 else 2518662550640394240 + z_ // 4294967296 * 2648254309
def centre104(z_: Nat, l_: Nat) -> Nat:
    return 4611686020306436096 + z_ % 4294967296 * 2648254309 if l_ == 0 else 2518662681100025856 + z_ // 4294967296 * 2648254309
def unwrap(r_: Nat, e_: Nat) -> Nat:
    return crt((1786591794 - r_ % 4294967296 + e_ % 1518499919 * 242274860) % 1518499919, (1853926846 - r_ // 4294967296 + e_ % 1518498977 * 67661972) % 1518498977)
def pair0(p_: Nat, a_: Nat, b_: Nat, t_: Nat) -> Nat:
    return dig0(p_ + (b_ + t_) % 9 * 49298 + (a_ + t_) % 157 * 2) + dig0(p_ + (b_ + 1413 - t_) % 9 * 49298 + (a_ + 1413 - t_) % 157 * 2)
def pairs0(s_: Nat, p_: Nat, a_: Nat, b_: Nat, l_: Nat, g_: Nat) -> Nat:
    return guess(s_, l_, g_, pair0(p_, a_, b_, 8 * g_ + 1), pair0(p_, a_, b_, 8 * g_ + 2), pair0(p_, a_, b_, 8 * g_ + 3), pair0(p_, a_, b_, 8 * g_ + 4), pair0(p_, a_, b_, 8 * g_ + 5), pair0(p_, a_, b_, 8 * g_ + 6), pair0(p_, a_, b_, 8 * g_ + 7), pair0(p_, a_, b_, 8 * g_ + 8))
def rough0(p_: Nat, a_: Nat, b_: Nat, l_: Nat) -> Nat:
    return pairs0(pairs0(pairs0(pairs0(pairs0(pairs0(pairs0(pairs0(pairs0(pairs0(pairs0(pairs0(centre96(dig0(p_ + b_ * 49298 + 2 * a_), l_), p_, a_, b_, l_, 0), p_, a_, b_, l_, 1), p_, a_, b_, l_, 2), p_, a_, b_, l_, 3), p_, a_, b_, l_, 4), p_, a_, b_, l_, 5), p_, a_, b_, l_, 6), p_, a_, b_, l_, 7), p_, a_, b_, l_, 8), p_, a_, b_, l_, 9), p_, a_, b_, l_, 10), p_, a_, b_, l_, 11) // 8388608
# Left out here: 193 repetitive lines, which define pair1, pairs1, rough1, pair2, pairs2, rough2, pair3, pairs3, rough3, pair4, pairs4, rough4 and more.

base2 = real(281474976710656)
lastUnit = 1008 / 256 / base ** 33
curveUnit = -lastUnit / (6442450944 * h * h)
def push(v_: Real, w_: Nat) -> Real:
    return v_ * base + w_
def push2(v_: Real, w_: Nat) -> Real:
    return v_ * base2 + w_
@table(7986276)
def bend(u_: Nat) -> Real:
    a_ = u_ % 157
    b_ = u_ // 24649 % 9
    p_ = 2 * (u_ % 1996569 - b_ * 24649 - a_) + u_ // 3993138
    l_ = u_ // 1996569 % 2
    x_ = alongx(u_)
    e0_ = rough0(p_, a_, b_, l_)
    e1_ = rough1(p_, a_, b_, l_)
    e2_ = rough2(p_, a_, b_, l_)
    e3_ = rough3(p_, a_, b_, l_)
    e4_ = rough4(p_, a_, b_, l_)
    e5_ = rough5(p_, a_, b_, l_)
    … (26 more lines like those above)
    e32_ = rough32(p_, a_, b_, l_)
    return push(push(push(push(push(push(push(push(push(push(push(push(push(push(push(push(push(push(push(push(push(push(push(push(push(push(push(push(push(push(push(push(push(e0_, e1_), e2_ + unwrap(second1(x_, a_), e0_)), e3_ + unwrap(second2(x_, a_), e1_)), e4_ + unwrap(second3(x_, a_), e2_)), e5_ + unwrap(second4(x_, a_), e3_)), e6_ + unwrap(second5(x_, a_), e4_)), e7_ + unwrap(second6(x_, a_), e5_)), e8_ + unwrap(second7(x_, a_), e6_)), e9_ + unwrap(second8(x_, a_), e7_)), e10_ + unwrap(second9(x_, a_), e8_)), e11_ + unwrap(second10(x_, a_), e9_)), e12_ + unwrap(second11(x_, a_), e10_)), e13_ + unwrap(second12(x_, a_), e11_)), e14_ + unwrap(second13(x_, a_), e12_)), e15_ + unwrap(second14(x_, a_), e13_)), e16_ + unwrap(second15(x_, a_), e14_)), e17_ + unwrap(second16(x_, a_), e15_)), e18_ + unwrap(second17(x_, a_), e16_)), e19_ + unwrap(second18(x_, a_), e17_)), e20_ + unwrap(second19(x_, a_), e18_)), e21_ + unwrap(second20(x_, a_), e19_)), e22_ + unwrap(second21(x_, a_), e20_)), e23_ + unwrap(second22(x_, a_), e21_)), e24_ + unwrap(second23(x_, a_), e22_)), e25_ + unwrap(second24(x_, a_), e23_)), e26_ + unwrap(second25(x_, a_), e24_)), e27_ + unwrap(second26(x_, a_), e25_)), e28_ + unwrap(second27(x_, a_), e26_)), e29_ + unwrap(second28(x_, a_), e27_)), e30_ + unwrap(second29(x_, a_), e28_)), e31_ + unwrap(second30(x_, a_), e29_)), e32_ + unwrap(second31(x_, a_), e30_)), unwrap(second32(x_, a_), e31_)) - real(143194529194315034752808…(251 characters))
def either(a_: Real, b_: Real, l_: Nat) -> Real:
    return a_ + b_ if l_ % 2 == 0 else a_ - b_
def pxx(i_: Nat, j_: Nat) -> Real:
    x_ = i_ + 1262
    y_ = j_ + 1262
    p_ = place(y_, x_)
    return curveUnit * either(either(bend(p_), bend(p_ + 1996569), x_), either(bend(p_ + 3993138), bend(p_ + 5989707), x_), y_)
def pick(a_: Nat, b_: Nat, l_: Nat) -> Nat:
    return (a_ % 4294967296 + a_ // 4294967296 + b_ % 4294967296 + b_ // 4294967296 - 805306368) // 4 if l_ == 0 else (268435456 + a_ % 4294967296 + b_ % 4294967296 - (a_ // 4294967296 + b_ // 4294967296)) // 4 if l_ == 1 else (268435456 + a_ % 4294967296 + a_ // 4294967296 - (b_ % 4294967296 + b_ // 4294967296)) // 4 if l_ == 2 else (268435456 + a_ % 4294967296 + b_ // 4294967296 - (a_ // 4294967296 + b_ % 4294967296)) // 4
def wide(z0_: Nat, z1_: Nat, z2_: Nat, z3_: Nat, z4_: Nat, z5_: Nat, z6_: Nat, z7_: Nat, z8_: Nat, z9_: Nat, z10_: Nat, z11_: Nat, z12_: Nat, z13_: Nat, z14_: Nat, z15_: Nat, z16_: Nat, z17_: Nat, z18_: Nat, z19_: Nat, z20_: Nat, z21_: Nat, z22_: Nat, z23_: Nat, z24_: Nat, z25_: Nat, z26_: Nat, z27_: Nat, z28_: Nat, z29_: Nat, z30_: Nat, z31_: Nat, z32_: Nat, z33_: Nat, z34_: Nat, z35_: Nat, z36_: Nat, z37_: Nat, z38_: Nat, z39_: Nat, z40_: Nat, z41_: Nat, z42_: Nat, z43_: Nat, z44_: Nat, z45_: Nat, z46_: Nat, z47_: Nat, z48_: Nat, z49_: Nat, z50_: Nat, z51_: Nat, z52_: Nat, z53_: Nat, z54_: Nat, z55_: Nat, z56_: Nat, z57_: Nat, z58_: Nat, z59_: Nat) -> Nat:
    return z0_ + z1_ + z2_ + z3_ + z4_ + z5_ + z6_ + z7_ + z8_ + z9_ + z10_ + z11_ + z12_ + z13_ + z14_ + z15_ + z16_ + z17_ + z18_ + z19_ + z20_ + z21_ + z22_ + z23_ + z24_ + z25_ + z26_ + z27_ + z28_ + z29_ + z30_ + z31_ + z32_ + z33_ + z34_ + z35_ + z36_ + z37_ + z38_ + z39_ + z40_ + z41_ + z42_ + z43_ + z44_ + z45_ + z46_ + z47_ + z48_ + z49_ + z50_ + z51_ + z52_ + z53_ + z54_ + z55_ + z56_ + z57_ + z58_ + z59_
def ballast0(x_: Nat) -> Nat:
    return wide(wide(wide(wide(wide(wide(wide(wide(wide(wide(wide(wide(wide(wide(wide(wide(wide(wide(wide(wide(wide(wide(wide(wide(wide(wide(wide(wide(wide(wide(wide(wide(wide(wide(wide(wide(wide(wide(wide(wide(0, x_,x_,x_,x_,x_,x_,x_,x_,x_,x_,x_,x_,x_,x_,x_,x_,x_,x_,x_,x_,x_,x_,x_,x_,x_,x_,x_,x_,x_,x_,x_,x_,x_,x_,x_,x_,x_,x_,x_,x_,x_,x_,x_,x_,x_,x_,x_,x_,x_,x_,x_,x_,x_,x_,x_,x_,x_,x_,x_), x_,x_,x_,x_,x_,x_,x_,x_,x_,x_,x_,x_,x_,x_,x_,x_,x_,x_,x_,x_,x_,x_,x_,x_,x_,x_,x_,x_,x_,x_,x_,x_,x_,x_,x_,x_,x_,x_,x_,x_,x_,x_,x_,x_,x_,x_,x_,x_,x_,x_,x_,x_,x_,x_,x_,x_,x_,x_,x_), x_,x_,x_,x_,x_,x_,x_,x_,x_,x … (6773 more characters)
# Left out here: 262 repetitive lines, which define ballast1, ballast2, ballast3, ballast4, ballast5, ballast6, ballast7, ballast8, ballast9, ballast10, ballast11, ballast12 and more.

def psi(i_: Nat, j_: Nat) -> Real:
    x_ = i_ + 1262
    y_ = j_ + 1262
    p_ = place(y_, x_)
    q_ = 2 * p_
    r_ = q_ + 1
    l_ = y_ % 2 * 2 + x_ % 2
    return lastUnit * (push2(push2(push2(push2(push2(push2(push2(push2(push2(push2(push2(push2(push2(push2(push2(push2(pick(dig0(q_), dig0(r_), l_), pick(dig1(q_), dig1(r_), l_) * 16777216 + pick(dig2(q_), dig2(r_), l_)), pick(dig3(q_), dig3(r_), l_) * 16777216 + pick(dig4(q_), dig4(r_), l_)), pick(dig5(q_), dig5(r_), l_) * 16777216 + pick(dig6(q_), dig6(r_), l_)), pick(dig7(q_), dig7(r_), l_) * 16777216 + pick(dig8(q_), dig8(r_), l_)), pick(dig9(q_), dig9(r_), l_) * 16777216 + pick(dig10(q_), dig10(r_), l_)), pick(dig11(q_), dig11(r_), l_) * 16777216 + pick(dig12(q_), dig12(r_), l_)), pick(dig13(q_), dig13(r_), l_) * 16777216 + pick(dig14(q_), dig14(r_), l_)), pick(dig15(q_), dig15(r_), l_) * 16777216 + pick(dig16(q_), dig16(r_), l_)), pick(dig17(q_), dig17(r_), l_) * 16777216 + pick(dig18(q_), dig18(r_), l_)), pick(dig19(q_), dig19(r_), l_) * 16777216 + pick(dig20(q_), dig20(r_), l_)), pick(dig21(q_), dig21(r_), l_) * 16777216 + pick(dig22(q_), dig22(r_), l_)), pick(dig23(q_), dig23(r_), l_) * 16777216 + pick(dig24(q_), dig24(r_), l_)), pick(dig25(q_), dig25(r_), l_) * 16777216 + pick(dig26(q_), dig26(r_), l_)), pick(dig27(q_), dig27(r_), l_) * 16777216 + pick(dig28(q_), dig28(r_), l_)), pick(dig29(q_), dig29(r_), l_) * 16777216 + pick(dig30(q_), dig30(r_), l_)), pick(dig31(q_), dig31(r_), l_) * 16777216 + pick(dig32(q_), dig32(r_), l_)) - real(104187731723820462384513…(240 characters)))

# Step 3. The trial function is win times the trigonometric interpolant of psi / win. Its residual is checked line by line.
def tol() -> Real: ...
def strips(d: Nat, j: Nat) -> Real: ...
def plains(d: Nat, j: Nat) -> Real: ...
strip = max(sqrt(sum(strips(0, j) ** 2 for j in range(N))), sqrt(sum(strips(1, j) ** 2 for j in range(N))))
plain = sqrt(sum(plains(0, j) ** 2 for j in range(N)))
def touch(k: Nat) -> Real: ...
K = pi / h
far = min(touch(2), (0.7 * (M * h) ** 2 - 3 * edge()) / 1.5)
gmax = 8 * tau() * (far + 1) ** 4
def win(x: Real, y: Real) -> Real:
    return exp(-tau() * Q(x, y) ** 4)
def g1(x: Real, y: Real) -> Real:
    return -tau() * (7 * x * x + 6 * x * y + 7 * y * y) ** 3 * (14 * x + 6 * y) / 2500
def g2(x: Real, y: Real) -> Real:
    return -tau() * (7 * x * x + 6 * x * y + 7 * y * y) ** 2 * (686 * x * x + 588 * x * y + 206 * y * y) / 2500
@table(M)
def cs(k: Nat) -> Real:
    return cos(2 * pi / M * k)
@table(M)
def sn(k: Nat) -> Real:
    return sin(2 * pi / M * k)
@table(M)
def om(k: Nat) -> Real:
    return 2 * pi / M * (real(k) if 2 * k < M else real(k) - M) / h
@table(M)
def grow(k: Nat) -> Real:
    return exp(abs(om(k)) * 0.45)
def val(d: Nat, i: Nat, j: Nat) -> Real:
    return (psi(i, j) if d == 0 else psi(j, i)) if inside(i, j) == 1 else 0
def target(d: Nat, i: Nat, j: Nat, v: Real) -> Real:
    return pxx(i, j) if d == 0 else Wgrid(j, i) * v - pxx(j, i)

# A line that fails a test returns so large a number that the total fails too.
def line(d: Nat, j: Nat) -> Real:
    @table(M)
    def v(i: Nat) -> Real:
        return val(d, i, j)
    @table(M)
    def G(i: Nat) -> Real:
        return win(xs(i), xs(j)) if inside(i, j) == 1 else 1
    @table(M)
    def s(i: Nat) -> Real:
        return v(i) / G(i)
    def fa0(r: Nat, k: Nat) -> Real:
        return s(r)
    @table(2048, 1)
    def fat0(r: Nat, k: Nat) -> Real:
        return fa0(r + 2048, 0) if k == 0 else cs(k * 2048) * fa0(r + 2048, k) + sn(k * 2048) * fa0(r + 2048, 1 - k)
    @table(2048, 2)
    def fa1(r: Nat, k: Nat) -> Real:
        return fa0(r, k) + fat0(r, k) if k < 1 else fa0(r, k - 1) - fat0(r, k - 1)
    @table(1024, 2)
    def fat1(r: Nat, k: Nat) -> Real:
        return fa1(r + 1024, 0) if k == 0 else cs(k * 1024) * fa1(r + 1024, k) + sn(k * 1024) * fa1(r + 1024, 2 - k)
    @table(1024, 4)
    def fa2(r: Nat, k: Nat) -> Real:
        return fa1(r, k) + fat1(r, k) if k < 2 else fa1(r, k - 2) - fat1(r, k - 2)
    @table(512, 4)
    def fat2(r: Nat, k: Nat) -> Real:
        return fa2(r + 512, 0) if k == 0 else cs(k * 512) * fa2(r + 512, k) + sn(k * 512) * fa2(r + 512, 4 - k)
    @table(512, 8)
    def fa3(r: Nat, k: Nat) -> Real:
        return fa2(r, k) + fat2(r, k) if k < 4 else fa2(r, k - 4) - fat2(r, k - 4)
    @table(256, 8)
    def fat3(r: Nat, k: Nat) -> Real:
        return fa3(r + 256, 0) if k == 0 else cs(k * 256) * fa3(r + 256, k) + sn(k * 256) * fa3(r + 256, 8 - k)
    … (51 more lines like those above)
    @table(M)
    def H0(k: Nat) -> Real:
        return fa12(0, k) / M
    @table(M)
    def H1(k: Nat) -> Real:
        return om(k) * H0(k)
    @table(M)
    def H2(k: Nat) -> Real:
        return om(k) * H1(k)
    def fb0(r: Nat, k: Nat) -> Real:
        return H1(r)
    @table(2048, 1)
    def fbt0(r: Nat, k: Nat) -> Real:
        return fb0(r + 2048, 0) if k == 0 else cs(k * 2048) * fb0(r + 2048, k) + sn(k * 2048) * fb0(r + 2048, 1 - k)
    @table(2048, 2)
    def fb1(r: Nat, k: Nat) -> Real:
        return fb0(r, k) + fbt0(r, k) if k < 1 else fb0(r, k - 1) - fbt0(r, k - 1)
    @table(1024, 2)
    def fbt1(r: Nat, k: Nat) -> Real:
        return fb1(r + 1024, 0) if k == 0 else cs(k * 1024) * fb1(r + 1024, k) + sn(k * 1024) * fb1(r + 1024, 2 - k)
    @table(1024, 4)
    def fb2(r: Nat, k: Nat) -> Real:
        return fb1(r, k) + fbt1(r, k) if k < 2 else fb1(r, k - 2) - fbt1(r, k - 2)
    @table(512, 4)
    def fbt2(r: Nat, k: Nat) -> Real:
        return fb2(r + 512, 0) if k == 0 else cs(k * 512) * fb2(r + 512, k) + sn(k * 512) * fb2(r + 512, 4 - k)
    @table(512, 8)
    def fb3(r: Nat, k: Nat) -> Real:
        return fb2(r, k) + fbt2(r, k) if k < 4 else fb2(r, k - 4) - fbt2(r, k - 4)
    @table(256, 8)
    def fbt3(r: Nat, k: Nat) -> Real:
        return fb3(r + 256, 0) if k == 0 else cs(k * 256) * fb3(r + 256, k) + sn(k * 256) * fb3(r + 256, 8 - k)
    … (50 more lines like those above)
        return fb11(r, k) + fbt11(r, k) if k < 2048 else fb11(r, k - 2048) - fbt11(r, k - 2048)
    def fc0(r: Nat, k: Nat) -> Real:
        return H2(r)
    @table(2048, 1)
    def fct0(r: Nat, k: Nat) -> Real:
        return fc0(r + 2048, 0) if k == 0 else cs(k * 2048) * fc0(r + 2048, k) + sn(k * 2048) * fc0(r + 2048, 1 - k)
    @table(2048, 2)
    def fc1(r: Nat, k: Nat) -> Real:
        return fc0(r, k) + fct0(r, k) if k < 1 else fc0(r, k - 1) - fct0(r, k - 1)
    @table(1024, 2)
    def fct1(r: Nat, k: Nat) -> Real:
        return fc1(r + 1024, 0) if k == 0 else cs(k * 1024) * fc1(r + 1024, k) + sn(k * 1024) * fc1(r + 1024, 2 - k)
    @table(1024, 4)
    def fc2(r: Nat, k: Nat) -> Real:
        return fc1(r, k) + fct1(r, k) if k < 2 else fc1(r, k - 2) - fct1(r, k - 2)
    @table(512, 4)
    def fct2(r: Nat, k: Nat) -> Real:
        return fc2(r + 512, 0) if k == 0 else cs(k * 512) * fc2(r + 512, k) + sn(k * 512) * fc2(r + 512, 4 - k)
    @table(512, 8)
    def fc3(r: Nat, k: Nat) -> Real:
        return fc2(r, k) + fct2(r, k) if k < 4 else fc2(r, k - 4) - fct2(r, k - 4)
    @table(256, 8)
    def fct3(r: Nat, k: Nat) -> Real:
        return fc3(r + 256, 0) if k == 0 else cs(k * 256) * fc3(r + 256, k) + sn(k * 256) * fc3(r + 256, 8 - k)
    … (51 more lines like those above)
    @table(M)
    def err(i: Nat) -> Real:
        g = g1(xs(i), xs(j)) if inside(i, j) == 1 else 0
        return target(d, i, j, v(i)) - G(i) * (2 * g * fb12(0, (M - i) % M) - fc12(0, i) + (g2(xs(i), xs(j)) + g * g) * s(i)) if inside(i, j) == 1 else abs(fc12(0, i)) + 2 * gmax * abs(fb12(0, (M - i) % M))
    t = sum(v(i) * err(i) for i in range(N))
    return t if abs(t) <= 1 and all(abs(err(i)) <= tol() for i in range(M)) and sum(abs(H0(k)) * grow(k) for k in range(M)) <= strips(d, j) and sum(abs(H0(k)) for k in range(M)) <= plains(d, j) else 2 * real(N) + 2

total = sum(line(0, j) + line(1, j) for j in range(N))
norm2 = h ** 2 * sum(val(0, i, j) ** 2 for i in range(N) for j in range(N))

# Step 4. The error of the trapezoidal rule, from the strip |Im| <= 0.45, and then Temple's inequality.
def slant(q: Real) -> Real:
    return tau() * (4 * q ** 3 - 12 * q ** 2)
def cap(g: Real, q: Real, low: Real) -> Real:
    return exp(g * low - slant(q) * (low - q) - tau() * (q ** 4 - 4 * q ** 3 - 1))
c0 = 4 * K ** 2 + 20736 * wells ** 2 + 2064 * wells + 50000 * amp(0) + mu + 1
c1 = 36 * amp(0) ** 2 + amp(0) / 10 + 65536 * tau() ** 2 + 1728 * tau()
def envelope(q0: Real, q1: Real, low: Real) -> Real:
    return 4 * (c0 * cap(0.125, q0, low) + c1 * cap(2.25, q1, low))
aliasing = 162.5 * (strip * envelope(touch(0), touch(1), 0)) ** 2 * exp(-(2 * pi * 0.45 / h))
lattice = max(show(2 * tol() * max(exp(edge() / 8), cap(0.125, touch(0), 0))), show(plain * envelope(far, far, far)))
error = show(49 * lattice ** 2) + show(aliasing) + show(h ** 2 * abs(total))
delta = show(error / (norm2 - error - error / mu ** 2))
assert M == 4096 and 0 < h and N <= M and 0 < tau() and 0 < mu and 0 < tol() and 0 < strip and 0 < plain and total <= 1 and exp(-(2 * pi * 0.45 / h)) <= 0.01
assert 3 <= touch(0) and 3 <= touch(1) and 3 <= far and 0.125 <= slant(touch(0)) and 2.25 <= slant(touch(1)) and 2.25 <= slant(far)
assert 0 < norm2 - error - error / mu ** 2 and 0 < delta and mu + delta * (1 + 1 / mu) < upper / temp and upper / temp < beta() and 0 < mu - delta - lower / temp and delta <= (mu - delta - lower / temp) * (beta() - delta / (beta() - upper / temp) - lower / temp)
```

The certificate's arrays, by value or by size: inverse: 157; drift: 1413; weights: 16956; levelOf: 32768; stencils: 4228; bias: 604; kernels: 46926; lookup: 64; cuts: 17; constants: 18; hints: 64659540; hintScale: 165; firstRow: 64; nx = 64; ny = 256; gx: 65; gy: 257; beta = 0.10171128495436679; theta = 0.00030145921592355493; reach = 3.1875; size = 3129; step = 0.0021736621856689453; edge = 6.597550580796198; tau = 0.002239616496689944; levels = 12; touch = [3.911895827973078, 7.4842777469218, 23.79715137899598]; tol = 6.2003177228523694e-229; strips: 2 × 3129; plains: 2 × 3129; slots: 64.

The calls to `show` printed:

```text
[1.893777528424895243094137e-233 +/- 3.77e-258]
[2.828810899567369121475010e-228 +/- 1.52e-253]
[5.069197595824911578377959e-469 +/- 3.29e-466]
[2.017520714680634721139981e-454 +/- 1.64e-479]
[3.921063841700462574140606e-454 +/- 3.42e-479]
[5.938584556381100119478203e-454 +/- 3.29e-466]
```

## Proof

Comments that start with `-->` or `/->` are Lean's own output: what is new in the first goal and its hypotheses before the next tactic, apart from very long entries. In them, … is a subterm that hasn't changed since that goal or hypothesis was last shown.

```lean
/-! Temple's inequality, for two symmetric forms on a vector space. -/
noncomputable section
namespace Gap

structure Forms (V : Type) [AddCommGroup V] [Module ℝ V] where
  N : V →ₗ[ℝ] V →ₗ[ℝ] ℝ
  E : V →ₗ[ℝ] V →ₗ[ℝ] ℝ
  one : V
  Nsymm : ∀ f g, N f g = N g f
  Esymm : ∀ f g, E f g = E g f
  Npos : ∀ f, 0 ≤ N f f
  None : 0 < N one one
  Eone : ∀ f, E one f = 0

variable {V : Type} [AddCommGroup V] [Module ℝ V] (F : Forms V)

lemma Forms.drop {β a : ℝ} (hβ : 0 < β) {f : V} (hf : F.N F.one f = 0)
    (h : β * F.N (a • F.one + f) (a • F.one + f) ≤ F.E (a • F.one + f) (a • F.one + f)) :
    β * F.N f f ≤ F.E f f ∧ (f = 0 → a = 0) := by
  simp only [map_add, map_smul, LinearMap.add_apply, LinearMap.smul_apply, smul_eq_mul, F.Eone,
    F.Esymm f F.one, F.Nsymm f F.one, hf] at h
  --> h : β * (a * (a * (F.N F.one) F.one + 0) + (a * 0 + (F.N f) f)) ≤ a * (a * 0 + 0) + (a * 0 + (F.E f) f)
  have := mul_pos hβ F.None
  --> this : 0 < β * (F.N F.one) F.one
  refine ⟨by nlinarith [mul_nonneg this.le (sq_nonneg a)], fun h0 => ?_⟩
  --> h0 : f = 0  ⊢ a = 0
  by_contra ha
  --> ha : ¬a = 0  ⊢ False
  simp [h0] at h
  --> h : β * (a * (a * (F.N F.one) F.one)) ≤ 0
  nlinarith [mul_pos this (mul_self_pos.2 ha)]

lemma Forms.rank_one {β : ℝ} (hβ : 0 < β) (l : V →ₗ[ℝ] ℝ) (hl : ∀ f, l f = 0 → β * F.N f f ≤ F.E f f)
    (f : V) (hf : F.N F.one f = 0) : β * F.N f f ≤ F.E f f := by
  have h1 : l F.one ≠ 0 := fun h => by linarith [hl _ h, F.Eone F.one, mul_pos hβ F.None]
  exact (F.drop hβ hf (a := -l f / l F.one) (hl _ (by simp [h1]))).1

lemma Forms.rank_two {β : ℝ} (hβ : 0 < β) (l k : V →ₗ[ℝ] ℝ)
    (hl : ∀ f, l f = 0 → k f = 0 → β * F.N f f ≤ F.E f f) {g f : V} (hg : F.N F.one g = 0) (hf : F.N F.one f = 0) :
    ∃ b c : ℝ, (c = 0 → b ≠ 0) ∧ β * F.N (b • g + c • f) (b • g + c • f) ≤ F.E (b • g + c • f) (b • g + c • f) := by
  have : ¬LinearIndependent ℝ ![(l F.one, k F.one), (l g, k g), (l f, k f)] := fun h => by
    --> h : LinearIndependent ℝ ![(l F.one, k F.one), (l g, k g), (l f, k f)]  ⊢ False
    simpa using h.fintype_card_le_finrank
  obtain ⟨a, ha, i, hi⟩ := Fintype.not_linearIndependent_iff.1 this
  --> a : Fin (Nat.succ 0).succ.succ → ℝ
  --> ha : ∑ i, a i • ![(l F.one, k F.one), (l g, k g), (l f, k f)] i = 0;  i : Fin (Nat.succ 0).succ.succ
  --> hi : a i ≠ 0
  simp [Fin.sum_univ_three] at ha
  --> ha : a 0 * l F.one + a 1 * l g + a 2 * l f = 0 ∧ a 0 * k F.one + a 1 * k g + a 2 * k f = 0
  have := F.drop hβ (a := a 0) (f := a 1 • g + a 2 • f) (by simp [hf, hg])
    (hl _ (by simp; linarith [ha.1]) (by simp; /-> ⊢ a 0 * k F.one + (a 1 * k g + a 2 * k f) = 0 -/ linarith [ha.2]))
  --> this : β * (F.N (a 1 • g + a 2 • f)) (a 1 • g + a 2 • f) ≤ (F.E (a 1 • g + a 2 • f)) (a 1 • g + a 2 • f) ∧ (a 1 • g + a 2 • f = 0 → a 0 = 0)
  refine ⟨a 1, a 2, fun h2 h1 => ?_, this.1⟩
  --> h2 : a 2 = 0;  h1 : a 1 = 0  ⊢ False
  have h0 := this.2 (by simp [h1, h2])
  --> h0 : a 0 = 0
  fin_cases i <;> contradiction

lemma quad_nonneg {a x e : ℝ} (ha : 0 < a) (h : x ^ 2 ≤ a * e) (t : ℝ) : 0 ≤ t ^ 2 * a + 2 * t * x + e :=
  nonneg_of_mul_nonneg_right (by nlinarith [sq_nonneg (t * a + x)]) ha

theorem Forms.temple {β μ ε S δ lo hi : ℝ} (hβ : 0 < β) (l k : V →ₗ[ℝ] ℝ)
    (hl : ∀ f, l f = 0 → k f = 0 → β * F.N f f ≤ F.E f f) (g₀ : V)
    (hR : ∀ f, (F.E f g₀ - μ * F.N f g₀) ^ 2 ≤ ε * F.N f f) (h1 : |F.E g₀ g₀ - μ * F.N g₀ g₀| ≤ ε)
    (hS : S ≤ F.N g₀ g₀) (hμ : 0 < μ) (hG : 0 < S - ε / μ ^ 2) (hδ : δ = ε / (S - ε / μ ^ 2)) (hδ0 : 0 < δ)
    (hhi : μ + δ * (1 + 1 / μ) < hi) (hib : hi < β) (hlo : 0 < μ - δ - lo)
    (hT : δ ≤ (μ - δ - lo) * (β - δ / (β - hi) - lo)) :
    (∀ f, F.N F.one f = 0 → lo * F.N f f ≤ F.E f f) ∧ ∃ g, F.N F.one g = 0 ∧ F.E g g < hi * F.N g g := by
  have N1 := F.None
  --> N1 : 0 < (F.N F.one) F.one
  obtain ⟨c, g, hg, rfl⟩ : ∃ (c : ℝ) (g : V), F.N F.one g = 0 ∧ g₀ = c • F.one + g :=
    ⟨F.N F.one g₀ / F.N F.one F.one, g₀ - (F.N F.one g₀ / F.N F.one F.one) • F.one, by simp [N1.ne'], by simp⟩
  simp only [map_add, map_smul, LinearMap.add_apply, LinearMap.smul_apply, smul_eq_mul, F.Eone,
    fun f => (F.Esymm f F.one).trans (F.Eone f), F.Nsymm g F.one, hg, mul_zero, zero_add, add_zero] at hR h1 hS
  --> hR : ∀ (f : V), ((F.E f) g - μ * (c * (F.N f) F.one + (F.N f) g)) ^ 2 ≤ ε * (F.N f) f
  --> h1 : |(F.E g) g - μ * (c * (c * (F.N F.one) F.one) + (F.N g) g)| ≤ ε
  --> hS : S ≤ c * (c * (F.N F.one) F.one) + (F.N g) g
  have ho : c * (c * F.N F.one F.one) ≤ ε / μ ^ 2 := by
    have := hR F.one
    --> this : ((F.E F.one) g - μ * (c * (F.N F.one) F.one + (F.N F.one) g)) ^ 2 ≤ ε * (F.N F.one) F.one
    rw [F.Eone, hg] at this
    --> this : (0 - μ * (c * (F.N F.one) F.one + 0)) ^ 2 ≤ ε * (F.N F.one) F.one
    rw [le_div_iff₀ (by positivity)]
    --> ⊢ c * (c * (F.N F.one) F.one) * μ ^ 2 ≤ ε
    exact le_of_mul_le_mul_right (by linarith) N1
  have G0 : 0 < F.N g g := by linarith
  have hε : ε ≤ δ * F.N g g := by
    rw [eq_div_iff hG.ne'] at hδ
    --> hδ : δ * (S - ε / μ ^ 2) = ε
    exact hδ.ge.trans (mul_le_mul_of_nonneg_left (by linarith) hδ0.le)
  rw [abs_le] at h1
  --> h1 : -ε ≤ … ∧ (F.E g) g - μ * (c * (c * (F.N F.one) F.one) + (F.N g) g) ≤ ε
  have Elo : (μ - δ) * F.N g g ≤ F.E g g := by
    linarith [h1.1, mul_nonneg (mul_pos hμ N1).le (sq_nonneg c)]
  have Ehi : F.E g g < hi * F.N g g := by
    have a : μ * (c * (c * F.N F.one F.one)) ≤ δ * F.N g g * (1 / μ) := by
      grw [ho, hε]; apply le_of_eq; /-> ⊢ μ * (δ * (F.N g) g / μ ^ 2) = δ * (F.N g) g * (1 / μ) -/ field_simp
    linarith [h1.2, mul_lt_mul_of_pos_right hhi G0]
  refine ⟨fun f₀ hf => ?_, g, hg, Ehi⟩
  --> f₀ : V;  hf : (F.N F.one) f₀ = 0  ⊢ lo * (F.N f₀) f₀ ≤ (F.E f₀) f₀
  obtain ⟨t, f, hfg, rfl⟩ : ∃ (t : ℝ) (f : V), F.N f g = 0 ∧ f₀ = t • g + f :=
    ⟨F.N f₀ g / F.N g g, f₀ - (F.N f₀ g / F.N g g) • g, by simp [G0.ne'], by simp⟩
  --> ⊢ lo * (F.N (t • g + f)) (t • g + f) ≤ (F.E (t • g + f)) (t • g + f)
  replace hf : F.N F.one f = 0 := by simpa [hg] using hf
  have n0 := F.Npos f
  --> n0 : 0 ≤ (F.N f) f
  have hx : F.E f g ^ 2 ≤ δ * F.N g g * F.N f f := by
    grw [← hε]; /-> ⊢ (F.E f) g ^ 2 ≤ ε * (F.N f) f -/ simpa [hfg, F.Nsymm f F.one, hf] using hR f
  obtain ⟨b, d, hbd, hQ⟩ := F.rank_two hβ l k hl hg hf
  --> b d : ℝ;  hbd : d = 0 → b ≠ 0
  --> hQ : β * (F.N (b • g + d • f)) (b • g + d • f) ≤ (F.E (b • g + d • f)) (b • g + d • f)
  simp only [map_add, map_smul, LinearMap.add_apply, LinearMap.smul_apply, smul_eq_mul,
    F.Esymm g f, F.Nsymm g f, hfg, mul_zero, zero_add, add_zero] at hQ ⊢
  --> hQ : β * (b * (b * (F.N g) g) + d * (d * (F.N f) f)) ≤ b * (b * (F.E g) g + d * (F.E f) g) + d * (b * (F.E f) g + d * (F.E f) f)
  --> ⊢ lo * (t * (t * (F.N g) g) + (F.N f) f) ≤ t * (t * (F.E g) g + (F.E f) g) + (t * (F.E f) g + (F.E f) f)
  clear hR h1 hS ho hl hδ hG
  generalize F.N g g = G at *
  --> G : ℝ;  G0 : 0 < G;  hε : ε ≤ δ * G;  Elo : (μ - δ) * G ≤ (F.E g) g;  Ehi : (F.E g) g < hi * G
  --> hx : (F.E f) g ^ 2 ≤ δ * G * (F.N f) f;  hQ : β * (b * (b * G) + d * (d * (F.N f) f)) ≤ …
  --> ⊢ lo * (t * (t * G) + (F.N f) f) ≤ t * (t * (F.E g) g + (F.E f) g) + (t * (F.E f) g + (F.E f) f)
  generalize F.N f f = n at *
  --> n : ℝ;  n0 : 0 ≤ n;  hx : (F.E f) g ^ 2 ≤ δ * G * n
  --> hQ : β * (b * (b * G) + d * (d * n)) ≤ b * (b * (F.E g) g + d * (F.E f) g) + d * (b * (F.E f) g + d * (F.E f) f)
  --> ⊢ lo * (t * (t * G) + n) ≤ t * (t * (F.E g) g + (F.E f) g) + (t * (F.E f) g + (F.E f) f)
  generalize F.E f g = x at *
  --> x : ℝ;  hx : x ^ 2 ≤ δ * G * n
  --> hQ : β * (b * (b * G) + d * (d * n)) ≤ b * (b * (F.E g) g + d * x) + d * (b * x + d * (F.E f) f)
  --> ⊢ lo * (t * (t * G) + n) ≤ t * (t * (F.E g) g + x) + (t * x + (F.E f) f)
  generalize F.E f f = e at *
  --> e : ℝ;  hQ : β * (b * (b * G) + d * (d * n)) ≤ b * (b * (F.E g) g + d * x) + d * (b * x + d * e)
  --> ⊢ lo * (t * (t * G) + n) ≤ t * (t * (F.E g) g + x) + (t * x + e)
  generalize F.E g g = EG at *
  --> EG : ℝ;  Elo : (μ - δ) * G ≤ EG;  Ehi : EG < hi * G
  --> hQ : β * (b * (b * G) + d * (d * n)) ≤ b * (b * EG + d * x) + d * (b * x + d * e)
  --> ⊢ lo * (t * (t * G) + n) ≤ t * (t * EG + x) + (t * x + e)
  have hb : 0 < β - hi := by linarith
  have d0 : d ≠ 0 := by
    intro h
    --> h : d = 0  ⊢ False
    subst h
    --> hbd : 0 = 0 → b ≠ 0
    --> hQ : β * (b * (b * G) + 0 * (0 * n)) ≤ b * (b * EG + 0 * x) + 0 * (b * x + 0 * e)
    linarith [mul_pos (mul_self_pos.2 (hbd rfl)) (show 0 < β * G - EG by linarith [mul_pos hb G0])]
  have he : (β - δ / (β - hi)) * n ≤ e := by
    have q := quad_nonneg (mul_pos hb G0) (x := -d * x) (e := d ^ 2 * (δ / (β - hi)) * n) (by
      --> ⊢ (-d * x) ^ 2 ≤ (β - hi) * G * (d ^ 2 * (δ / (β - hi)) * n)
      grw [mul_pow, hx]; apply le_of_eq; field_simp) b
    --> q : 0 ≤ b ^ 2 * ((β - hi) * G) + 2 * b * (-d * x) + d ^ 2 * (δ / (β - hi)) * n
    exact le_of_mul_le_mul_left (by linarith [mul_le_mul_of_nonneg_left Ehi.le (sq_nonneg b)]) (mul_self_pos.2 d0)
  have q := quad_nonneg (mul_pos hlo G0) (x := x) (e := (β - δ / (β - hi) - lo) * n)
    (by linarith [mul_le_mul_of_nonneg_left hT (mul_nonneg G0.le n0)]) t
  --> q : 0 ≤ t ^ 2 * ((μ - δ - lo) * G) + 2 * t * x + (β - δ / (β - hi) - lo) * n
  linarith [mul_le_mul_of_nonneg_left Elo (sq_nonneg t)]

end Gap
end

/-! The weighted Sobolev space, cutoffs, and integration by parts. -/
noncomputable section
namespace Gap
open Filter Topology
open Numerics (U Ux Uy Uxx Uyy ex qf qx qy qa qb qc cx cy amp)

abbrev P := ℝ × ℝ
abbrev Sm (f : P → ℝ) : Prop := ContDiff ℝ (⊤ : ℕ∞) f
def pd (v : P) (f : P → ℝ) (p : P) : ℝ := fderiv ℝ f p v
def W (x y : ℝ) : ℝ := Ux x y ^ 2 + Uy x y ^ 2 - Uxx x y - Uyy x y
def rho (p : P) : ℝ := Real.exp (-U p.1 p.2)

lemma Sm.diff {f} (h : Sm f) : Differentiable ℝ f := h.differentiable (by simp)

lemma Sm.pd {f} (h : Sm f) (v : P) : Sm (pd v f) :=
  (h.fderiv_right (by simp)).clm_apply contDiff_const

lemma Sm.dx {f} (h : Sm f) (x y : ℝ) : HasDerivAt (fun x => f (x, y)) (Gap.pd (1, 0) f (x, y)) x :=
  (h.diff _).hasFDerivAt.comp_hasDerivAt x ((hasDerivAt_id x).prodMk (hasDerivAt_const x y))

lemma Sm.dy {f} (h : Sm f) (x y : ℝ) : HasDerivAt (fun y => f (x, y)) (Gap.pd (0, 1) f (x, y)) y :=
  (h.diff _).hasFDerivAt.comp_hasDerivAt y ((hasDerivAt_const y x).prodMk (hasDerivAt_id y))

lemma pd_mul {f g} (hf : Sm f) (hg : Sm g) (v p : P) :
    pd v (fun p => f p * g p) p = pd v f p * g p + f p * pd v g p := by
  simp [pd, fderiv_fun_mul (hf.diff p) (hg.diff p)]; /-> ⊢ f p * (fderiv ℝ g p) v + g p * (fderiv ℝ f p) v = (fderiv ℝ f p) v * g p + f p * (fderiv ℝ g p) v -/ ring

lemma pd_add {f g} (hf : Sm f) (hg : Sm g) (v p : P) : pd v (f + g) p = pd v f p + pd v g p := by
  simp [pd, fderiv_add (hf.diff p) (hg.diff p)]

lemma pd_smul {f} (hf : Sm f) (c : ℝ) (v p : P) : pd v (c • f) p = c * pd v f p := by
  simp [pd, fderiv_const_smul (hf.diff p)]

lemma U_sm : Sm fun p => U p.1 p.2 := by unfold Sm U ex qf; /-> ⊢ ContDiff ℝ ↑⊤ fun p => ∑ n ∈ Finset.range 4, amp n * Real.exp (qa n * (p.1 - cx n) ^ 2 + qb n * (p.1 - cx n) * (p.2 - cy n) + qc n * (p.2 - cy n) ^ 2) -/ fun_prop
lemma Ux_sm : Sm fun p => Ux p.1 p.2 := by unfold Sm Ux ex qf qx; /-> ⊢ ContDiff ℝ ↑⊤ fun p => ∑ n ∈ Finset.range 4, amp n * Real.exp (qa n * (p.1 - cx n) ^ 2 + qb n * (p.1 - cx n) * (p.2 - cy n) + qc n * (p.2 - cy n) ^ 2) * (2 * qa n * (p.1 - cx n) + qb n * (p.2 - cy n)) -/ fun_prop
lemma Uy_sm : Sm fun p => Uy p.1 p.2 := by unfold Sm Uy ex qf qy; /-> ⊢ ContDiff ℝ ↑⊤ fun p => ∑ n ∈ Finset.range 4, amp n * Real.exp (qa n * (p.1 - cx n) ^ 2 + qb n * (p.1 - cx n) * (p.2 - cy n) + qc n * (p.2 - cy n) ^ 2) * (qb n * (p.1 - cx n) + 2 * qc n * (p.2 - cy n)) -/ fun_prop
lemma W_cont : Continuous fun p : P => W p.1 p.2 := by unfold W Ux Uy Uxx Uyy ex qf qx qy; fun_prop
lemma rho_sm : Sm rho := U_sm.neg.exp
lemma rho_pos (p : P) : 0 < rho p := Real.exp_pos _
@[fun_prop] lemma rho_cont : Continuous rho := rho_sm.continuous

lemma ex_dx (n : ℕ) (x y : ℝ) : HasDerivAt (fun x => ex n x y) (ex n x y * qx n x y) x := by
  have h := (hasDerivAt_id' x).sub_const (cx n)
  --> h : HasDerivAt (fun x => x - cx n) 1 x
  refine (((((h.fun_pow 2).const_mul (qa n)).fun_add ((h.const_mul (qb n)).mul_const (y - cy n))).add_const
    (qc n * (y - cy n) ^ 2)).exp.const_mul (amp n)).congr_deriv ?_
  --> ⊢ amp n * (Real.exp (qa n * (x - cx n) ^ 2 + qb n * (x - cx n) * (y - cy n) + qc n * (y - cy n) ^ 2) * (qa n * (↑2 * (x - cx n) ^ (2 - 1) * 1) + qb n * 1 * (y - cy n))) = ex n x y * qx n x y
  simp only [ex, qf, qx]; push_cast; /-> ⊢ amp n * (… * (qa n * (2 * (x - cx n) ^ 1 * 1) + qb n * 1 * (y - cy n))) = amp n * Real.exp (qa n * (x - cx n) ^ 2 + qb n * (x - cx n) * (y - cy n) + qc n * (y - cy n) ^ 2) * (2 * qa n * (x - cx n) + qb n * (y - cy n)) -/ ring

lemma ex_dy (n : ℕ) (x y : ℝ) : HasDerivAt (fun y => ex n x y) (ex n x y * qy n x y) y := by
  have h := (hasDerivAt_id' y).sub_const (cy n)
  --> h : HasDerivAt (fun x => x - cy n) 1 y
  refine ((((h.const_mul (qb n * (x - cx n))).const_add (qa n * (x - cx n) ^ 2)).fun_add
    ((h.fun_pow 2).const_mul (qc n))).exp.const_mul (amp n)).congr_deriv ?_
  --> ⊢ amp n * (Real.exp (qa n * (x - cx n) ^ 2 + qb n * (x - cx n) * (y - cy n) + qc n * (y - cy n) ^ 2) * (qb n * (x - cx n) * 1 + qc n * (↑2 * (y - cy n) ^ (2 - 1) * 1))) = ex n x y * qy n x y
  simp only [ex, qf, qy]; push_cast; /-> ⊢ amp n * (… * (qb n * (x - cx n) * 1 + qc n * (2 * (y - cy n) ^ 1 * 1))) = amp n * Real.exp (qa n * (x - cx n) ^ 2 + qb n * (x - cx n) * (y - cy n) + qc n * (y - cy n) ^ 2) * (qb n * (x - cx n) + 2 * qc n * (y - cy n)) -/ ring

lemma U_dx (x y : ℝ) : HasDerivAt (fun x => U x y) (Ux x y) x := HasDerivAt.fun_sum fun n _ => ex_dx n x y
lemma U_dy (x y : ℝ) : HasDerivAt (fun y => U x y) (Uy x y) y := HasDerivAt.fun_sum fun n _ => ex_dy n x y

lemma Ux_dx (x y : ℝ) : HasDerivAt (fun x => Ux x y) (Uxx x y) x := HasDerivAt.fun_sum fun n _ =>
  ((ex_dx n x y).fun_mul ((((hasDerivAt_id' x).sub_const (cx n)).const_mul (2 * qa n)).add_const
    (qb n * (y - cy n)))).congr_deriv (by simp only [qx]; /-> ⊢ ex n x y * (2 * qa n * (x - cx n) + qb n * (y - cy n)) * (2 * qa n * (x - cx n) + qb n * (y - cy n)) + ex n x y * (2 * qa n * 1) = ex n x y * ((2 * qa n * (x - cx n) + qb n * (y - cy n)) ^ 2 + 2 * qa n) -/ ring)

lemma Uy_dy (x y : ℝ) : HasDerivAt (fun y => Uy x y) (Uyy x y) y := HasDerivAt.fun_sum fun n _ =>
  ((ex_dy n x y).fun_mul ((((hasDerivAt_id' y).sub_const (cy n)).const_mul (2 * qc n)).const_add
    (qb n * (x - cx n)))).congr_deriv (by simp only [qy]; /-> ⊢ ex n x y * (qb n * (x - cx n) + 2 * qc n * (y - cy n)) * (qb n * (x - cx n) + 2 * qc n * (y - cy n)) + ex n x y * (2 * qc n * 1) = ex n x y * ((qb n * (x - cx n) + 2 * qc n * (y - cy n)) ^ 2 + 2 * qc n) -/ ring)

lemma rho_dx (x y : ℝ) : HasDerivAt (fun x => rho (x, y)) (rho (x, y) * -Ux x y) x := (U_dx x y).fun_neg.exp
lemma rho_dy (x y : ℝ) : HasDerivAt (fun y => rho (x, y)) (rho (x, y) * -Uy x y) y := (U_dy x y).fun_neg.exp

def L2 (f : P → ℝ) : Prop := MemLp f 2

lemma L2.int {f g} (hf : L2 f) (hg : L2 g) : Integrable fun p => f p * g p := MemLp.integrable_mul hf hg

lemma L2_of_bound {f : P → ℝ} (hc : Continuous f) {C c : ℝ} (h0 : 0 < c)
    (h : ∀ p, |f p| ≤ C * Real.exp (-c * (p.1 ^ 2 + p.2 ^ 2))) : L2 f := by
  have g := integrable_exp_neg_mul_sq (b := 2 * c) (by positivity)
  --> g : Integrable (fun x => Real.exp (-(2 * c) * x ^ 2)) volume
  refine (memLp_two_iff_integrable_sq hc.aestronglyMeasurable).2 (((g.mul_prod g).const_mul (C ^ 2)).mono'
    (by fun_prop) (.of_forall fun p => ?_))
  --> p : ℝ × ℝ  ⊢ ‖f p ^ 2‖ ≤ C ^ 2 * (Real.exp (-(2 * c) * p.1 ^ 2) * Real.exp (-(2 * c) * p.2 ^ 2))
  rw [norm_pow, Real.norm_eq_abs]
  --> ⊢ |f p| ^ 2 ≤ C ^ 2 * (Real.exp (-(2 * c) * p.1 ^ 2) * Real.exp (-(2 * c) * p.2 ^ 2))
  grw [h p]
  --> ⊢ (C * Real.exp (-c * (p.1 ^ 2 + p.2 ^ 2))) ^ 2 ≤ …
  rw [mul_pow, ← Real.exp_add, ← Real.exp_nat_mul]
  --> ⊢ C ^ 2 * Real.exp (↑2 * (-c * (p.1 ^ 2 + p.2 ^ 2))) ≤ C ^ 2 * Real.exp (-(2 * c) * p.1 ^ 2 + -(2 * c) * p.2 ^ 2)
  apply le_of_eq; congr 2; push_cast; /-> ⊢ 2 * (-c * (p.1 ^ 2 + p.2 ^ 2)) = -(2 * c) * p.1 ^ 2 + -(2 * c) * p.2 ^ 2 -/ ring

lemma qf_well {n : ℕ} (hn : n ≠ 0) (x y : ℝ) : qx n x y ^ 2 + qy n x y ^ 2 ≤ 48 * -qf n x y := by
  unfold qx qy qf
  --> ⊢ (2 * qa n * (x - cx n) + qb n * (y - cy n)) ^ 2 + (qb n * (x - cx n) + 2 * qc n * (y - cy n)) ^ 2 ≤ 48 * -(qa n * (x - cx n) ^ 2 + qb n * (x - cx n) * (y - cy n) + qc n * (y - cy n) ^ 2)
  generalize x - cx n = u; generalize y - cy n = v
  --> u v : ℝ
  --> ⊢ (2 * qa n * u + qb n * v) ^ 2 + (qb n * u + 2 * qc n * v) ^ 2 ≤ 48 * -(qa n * u ^ 2 + qb n * u * v + qc n * v ^ 2)
  by_cases h : n = 3 <;> simp [qa, qb, qc, hn, h] <;> nlinarith [sq_nonneg (u + v), sq_nonneg u, sq_nonneg v]

lemma qf_nonpos {n : ℕ} (hn : n ≠ 0) (x y : ℝ) : qf n x y ≤ 0 := by
  linarith [qf_well hn x y, sq_nonneg (qx n x y), sq_nonneg (qy n x y)]

lemma qf_wall (x y : ℝ) : qf 0 x y = 0.7 * x ^ 2 + 0.6 * x * y + 0.7 * y ^ 2 := by simp [qf, qa, qb, qc, cx, cy]
lemma qx_wall (x y : ℝ) : qx 0 x y = 1.4 * x + 0.6 * y := by norm_num [qx, qa, qb, cx, cy]
lemma qy_wall (x y : ℝ) : qy 0 x y = 0.6 * x + 1.4 * y := by norm_num [qy, qc, qb, cx, cy]

lemma temp_pos : 0 < Numerics.temp := by norm_num [Numerics.temp]
lemma amp_pos : 0 < amp 0 := by have := temp_pos; simp only [amp, if_true]; /-> this : 0 < Numerics.temp  ⊢ 0 < 15 / (2 * Numerics.temp) -/ positivity

lemma sum4 (f : ℕ → ℝ) : ∑ n ∈ Finset.range 4, f n = f 0 + (f 1 + f 2 + f 3) := by
  simp [Finset.sum_range_succ]; /-> ⊢ f 0 + f 1 + f 2 + f 3 = f 0 + (f 1 + f 2 + f 3) -/ ring

lemma rho_L2 : L2 rho := by
  have h0 := amp_pos
  --> h0 : 0 < amp 0
  refine L2_of_bound rho_cont (C := Real.exp Numerics.wells) (c := 0.4 * amp 0) (by positivity) fun ⟨x, y⟩ => ?_
  --> x✝ : P;  x y : ℝ
  --> ⊢ |rho (x, y)| ≤ Real.exp Numerics.wells * Real.exp (-(0.4 * amp 0) * ((x, y).1 ^ 2 + (x, y).2 ^ 2))
  have h : ∀ n, n ≠ 0 → -ex n x y ≤ |amp n| := fun n hn => by
    --> n : ℕ;  hn : n ≠ 0  ⊢ -ex n x y ≤ |amp n|
    grw [neg_le_abs, ex, abs_mul, Real.abs_exp, qf_nonpos hn]; /-> ⊢ |amp n| * Real.exp 0 ≤ |amp n| -/ simp
  have h1 : amp 0 * (0.4 * (x ^ 2 + y ^ 2)) ≤ ex 0 x y := by
    unfold ex; gcongr
    --> ⊢ 0.4 * (x ^ 2 + y ^ 2) ≤ Real.exp (qf 0 x y)
    linarith [Real.add_one_le_exp (qf 0 x y), qf_wall x y, sq_nonneg (x + y)]
  rw [rho, Real.abs_exp, ← Real.exp_add, Real.exp_le_exp, U, sum4, Numerics.wells]
  --> ⊢ -(ex 0 (x, y).1 (x, y).2 + (ex 1 (x, y).1 (x, y).2 + ex 2 (x, y).1 (x, y).2 + ex 3 (x, y).1 (x, y).2)) ≤ |amp 1| + |amp 2| + |amp 3| + -(0.4 * amp 0) * ((x, y).1 ^ 2 + (x, y).2 ^ 2)
  linarith [h 1 (by simp), h 2 (by simp), h 3 (by simp)]

def Hs : Submodule ℝ (P → ℝ) where
  carrier := {f | Sm f ∧ L2 (fun p => f p * rho p) ∧ ∀ v, L2 fun p => pd v f p * rho p}
  zero_mem' := ⟨contDiff_const, by simp [L2], by simp [L2, pd]⟩
  add_mem' := fun {f g} hf hg => ⟨hf.1.add hg.1, by simp only [Pi.add_apply, add_mul]; /-> ⊢ L2 fun p => f p * rho p + g p * rho p -/ exact MemLp.add hf.2.1 hg.2.1,
    fun v => by simp only [pd_add hf.1 hg.1, add_mul]; /-> ⊢ L2 fun p => pd v f p * rho p + pd v g p * rho p -/ exact MemLp.add (hf.2.2 v) (hg.2.2 v)⟩
  smul_mem' := fun c f hf => ⟨hf.1.const_smul c, by
    --> ⊢ L2 fun p => (c • f) p * rho p
    simp only [Pi.smul_apply, smul_eq_mul, mul_assoc]; /-> ⊢ L2 fun p => c * (f p * rho p) -/ exact MemLp.const_mul hf.2.1 c,
    fun v => by simp only [pd_smul hf.1, mul_assoc]; /-> ⊢ L2 fun p => c * (pd v f p * rho p) -/ exact MemLp.const_mul (hf.2.2 v) c⟩

lemma sm (f : Hs) : Sm f.1 := f.2.1

def w0 : Hs →ₗ[ℝ] P → ℝ where
  toFun f p := f.1 p * rho p
  map_add' f g := by ext; /-> x✝ : P  ⊢ ↑(f + g) x✝ * rho x✝ = ((fun p => ↑f p * rho p) + fun p => ↑g p * rho p) x✝ -/ simp [add_mul]
  map_smul' c f := by ext; /-> x✝ : P  ⊢ ↑(c • f) x✝ * rho x✝ = ((RingHom.id ℝ) c • fun p => ↑f p * rho p) x✝ -/ simp [mul_assoc]

def w1 (v : P) : Hs →ₗ[ℝ] P → ℝ where
  toFun f p := pd v f.1 p * rho p
  map_add' f g := by ext; /-> ⊢ pd v (↑(f + g)) x✝ * rho x✝ = ((fun p => pd v (↑f) p * rho p) + fun p => pd v (↑g) p * rho p) x✝ -/ simp [pd_add (sm f) (sm g), add_mul]
  map_smul' c f := by ext; /-> ⊢ pd v (↑(c • f)) x✝ * rho x✝ = ((RingHom.id ℝ) c • fun p => pd v (↑f) p * rho p) x✝ -/ simp [pd_smul (sm f), mul_assoc]

def gram (w : Hs →ₗ[ℝ] P → ℝ) (h : ∀ f, L2 (w f)) : Hs →ₗ[ℝ] Hs →ₗ[ℝ] ℝ :=
  LinearMap.mk₂ ℝ (fun f g => ∫ p, w f p * w g p)
    (fun f g k => by simp [add_mul, integral_add ((h f).int (h k)) ((h g).int (h k))])
    (fun c f g => by simp [mul_assoc, integral_const_mul])
    (fun f g k => by simp [mul_add, integral_add ((h f).int (h g)) ((h f).int (h k))])
    (fun c f g => by simp [mul_left_comm _ c, integral_const_mul])

def NN := gram w0 fun f => f.2.2.1
def EE := gram (w1 (1, 0)) (fun f => f.2.2.2 _) + gram (w1 (0, 1)) fun f => f.2.2.2 _

lemma NN_eq (f g : Hs) : NN f g = ∫ p, f.1 p * rho p * (g.1 p * rho p) := rfl
lemma NN_int (f g : Hs) : Integrable fun p => f.1 p * rho p * (g.1 p * rho p) := f.2.2.1.int g.2.2.1

def dens (f g : P → ℝ) (p : P) : ℝ :=
  pd (1, 0) f p * rho p * (pd (1, 0) g p * rho p) + pd (0, 1) f p * rho p * (pd (0, 1) g p * rho p)

lemma EE_int (f g : Hs) : Integrable (dens f.1 g.1) :=
  ((f.2.2.2 _).int (g.2.2.2 _)).add ((f.2.2.2 _).int (g.2.2.2 _))
lemma EE_eq (f g : Hs) : EE f g = ∫ p, dens f.1 g.1 p :=
  (integral_add ((f.2.2.2 _).int (g.2.2.2 _)) ((f.2.2.2 _).int (g.2.2.2 _))).symm

def one : Hs := ⟨fun _ => 1, contDiff_const, by simpa using rho_L2, by simp [pd, L2]⟩

def forms : Forms Hs where
  N := NN
  E := EE
  one := one
  Nsymm f g := by simp only [NN_eq]; congr 1; ext; /-> x✝ : P  ⊢ ↑f x✝ * rho x✝ * (↑g x✝ * rho x✝) = ↑g x✝ * rho x✝ * (↑f x✝ * rho x✝) -/ ring
  Esymm f g := by simp only [EE_eq, dens]; congr 1; ext; /-> x✝ : P  ⊢ pd (1, 0) (↑f) x✝ * rho x✝ * (pd (1, 0) (↑g) x✝ * rho x✝) + pd (0, 1) (↑f) x✝ * rho x✝ * (pd (0, 1) (↑g) x✝ * rho x✝) = pd (1, 0) (↑g) x✝ * rho x✝ * (pd (1, 0) (↑f) x✝ * rho x✝) + pd (0, 1) (↑g) x✝ * rho x✝ * (pd (0, 1) (↑f) x✝ * rho x✝) -/ ring
  Npos f := integral_nonneg fun _ => mul_self_nonneg _
  None := by
    --> ⊢ 0 < (NN one) one
    have := NN_int one one
    --> this : Integrable (fun p => ↑one p * rho p * (↑one p * rho p)) volume
    simp only [NN_eq, one, one_mul, rho, ← Real.exp_add] at this ⊢
    --> this : Integrable (fun p => Real.exp (-U p.1 p.2 + -U p.1 p.2)) volume
    --> ⊢ 0 < ∫ (p : P), Real.exp (-U p.1 p.2 + -U p.1 p.2)
    exact integral_exp_pos this
  Eone f := by simp [EE_eq, dens, one, pd]

def bumpF : ContDiffBump (0 : P) := ⟨1, 2, one_pos, one_lt_two⟩
def chi (n : ℕ) (p : P) : ℝ := bumpF ((n + 1 : ℝ)⁻¹ • p)

lemma chi_sm (n : ℕ) : Sm (chi n) := bumpF.contDiff.comp (contDiff_const_smul _)
lemma chi_cs (n : ℕ) : HasCompactSupport (chi n) := bumpF.hasCompactSupport.comp_smul (by positivity)
lemma chi_le (n : ℕ) (p : P) : |chi n p| ≤ 1 := by rw [chi, abs_of_nonneg bumpF.nonneg]; /-> ⊢ ↑bumpF ((↑n + 1)⁻¹ • p) ≤ 1 -/ exact bumpF.le_one

lemma chi_one {K : Set P} (hK : Bornology.IsBounded K) : ∀ᶠ n in atTop, ∀ p ∈ K, chi n p = 1 := by
  obtain ⟨R, hR⟩ := hK.exists_norm_le
  --> R : ℝ;  hR : ∀ x ∈ K, ‖x‖ ≤ R
  filter_upwards [tendsto_natCast_atTop_atTop.eventually_ge_atTop R] with n hn p hp
  --> n : ℕ;  hn : R ≤ ↑n;  p : P;  hp : p ∈ K
  refine bumpF.one_of_mem_closedBall ?_
  --> ⊢ (↑n + 1)⁻¹ • p ∈ Metric.closedBall 0 bumpF.rIn
  rw [mem_closedBall_zero_iff, norm_smul, Real.norm_of_nonneg (by positivity), inv_mul_le_iff₀ (by positivity)]
  --> ⊢ ‖p‖ ≤ (↑n + 1) * bumpF.rIn
  simp only [bumpF]; /-> ⊢ ‖p‖ ≤ (↑n + 1) * 1 -/ linarith [hR p hp]

lemma chi_pd (v : P) : ∃ C, ∀ n p, |pd v (chi n) p| ≤ C := by
  have hs : Sm bumpF := bumpF.contDiff
  obtain ⟨C, hC⟩ := (hs.pd v).continuous.bounded_above_of_compact_support (bumpF.hasCompactSupport.fderiv_apply ℝ v)
  --> C : ℝ;  hC : ∀ (x : P), ‖pd v (↑bumpF) x‖ ≤ C
  refine ⟨C, fun n p => ?_⟩
  --> n : ℕ;  p : P
  unfold pd chi
  --> ⊢ |(fderiv ℝ (fun p => ↑bumpF ((↑n + 1)⁻¹ • p)) p) v| ≤ C
  rw [fderiv_comp_smul, smul_apply, smul_eq_mul, abs_mul]
  --> ⊢ |(↑n + 1)⁻¹| * |(fderiv ℝ (↑bumpF) ((↑n + 1)⁻¹ • p)) v| ≤ C
  refine (mul_le_of_le_one_left (abs_nonneg _) ?_).trans (hC _)
  --> ⊢ |(↑n + 1)⁻¹| ≤ 1
  rw [abs_of_nonneg (by positivity)]
  --> ⊢ (↑n + 1)⁻¹ ≤ 1
  exact inv_le_one_of_one_le₀ (by simp)

lemma mem_Hs {f} (h : Sm f) (hc : HasCompactSupport f) : f ∈ Hs :=
  ⟨h, (h.continuous.mul rho_cont).memLp_of_hasCompactSupport hc.mul_right, fun v =>
    ((h.pd v).continuous.mul rho_cont).memLp_of_hasCompactSupport (hc.fderiv_apply ℝ v).mul_right⟩

def cut (n : ℕ) (f : Hs) : Hs := ⟨fun p => chi n p * f.1 p, mem_Hs ((chi_sm n).mul (sm f)) (chi_cs n).mul_right⟩

lemma cut_cs (n : ℕ) (f : Hs) : HasCompactSupport (cut n f).1 := (chi_cs n).mul_right

def Conv (F : ℕ → P → ℝ) (f : P → ℝ) : Prop :=
  (∀ n, L2 (F n)) ∧ (∃ B, L2 B ∧ ∀ n p, |F n p| ≤ B p) ∧ ∀ p, ∀ᶠ n in atTop, F n p = f p

lemma Conv.const {f} (h : L2 f) : Conv (fun _ => f) f :=
  ⟨fun _ => h, ⟨_, MemLp.abs h, fun _ _ => le_rfl⟩, by simp⟩

lemma Conv.mul {F f G g} (hf : Conv F f) (hg : Conv G g) :
    Tendsto (fun n => ∫ p, F n p * G n p) atTop (𝓝 (∫ p, f p * g p)) := by
  obtain ⟨f1, ⟨A, A1, A2⟩, f3⟩ := hf
  --> f1 : ∀ (n : ℕ), L2 (F n);  f3 : ∀ (p : P), ∀ᶠ (n : ℕ) in atTop, F n p = f p;  A : P → ℝ;  A1 : L2 A
  --> A2 : ∀ (n : ℕ) (p : P), |F n p| ≤ A p
  obtain ⟨g1, ⟨B, B1, B2⟩, g3⟩ := hg
  --> g1 : ∀ (n : ℕ), L2 (G n);  g3 : ∀ (p : P), ∀ᶠ (n : ℕ) in atTop, G n p = g p;  B : P → ℝ;  B1 : L2 B
  --> B2 : ∀ (n : ℕ) (p : P), |G n p| ≤ B p
  refine tendsto_integral_of_dominated_convergence _ (fun n => ((f1 n).int (g1 n)).1) (A1.int B1)
    (fun n => .of_forall fun p => norm_mul_le_of_le (A2 n p) (B2 n p)) (.of_forall fun p => tendsto_const_nhds.congr' ?_)
  --> p : P  ⊢ (fun x => f p * g p) =ᶠ[atTop] fun n => F n p * G n p
  filter_upwards [f3 p, g3 p] with n a b
  --> n : ℕ;  a : F n p = f p;  b : G n p = g p  ⊢ f p * g p = F n p * G n p
  rw [a, b]

lemma cut_near (f : Hs) (p : P) : ∀ᶠ n in atTop, (cut n f).1 =ᶠ[𝓝 p] f.1 := by
  filter_upwards [chi_one (Metric.isBounded_ball (x := p) (r := 1))] with n hn
  --> n : ℕ;  hn : ∀ p_1 ∈ Metric.ball p 1, chi n p_1 = 1
  filter_upwards [Metric.ball_mem_nhds p one_pos] with q hq
  --> q : P;  hq : q ∈ Metric.ball p 1  ⊢ ↑(cut n f) q = ↑f q
  simp [cut, hn q hq]

lemma conv0 (f : Hs) : Conv (fun n => w0 (cut n f)) (w0 f) := by
  refine ⟨fun n => (cut n f).2.2.1, ⟨_, MemLp.abs f.2.2.1, fun n p => ?_⟩, fun p =>
    (cut_near f p).mono fun n h => congrArg (· * rho p) h.eq_of_nhds⟩
  --> n : ℕ;  p : P  ⊢ |(fun n => w0 (cut n f)) n p| ≤ |fun p => ↑f p * rho p| p
  change |chi n p * f.1 p * rho p| ≤ |f.1 p * rho p|
  grw [mul_assoc, abs_mul, chi_le, one_mul]

lemma conv1 (v : P) (f : Hs) : Conv (fun n => w1 v (cut n f)) (w1 v f) := by
  obtain ⟨C, hC⟩ := chi_pd v
  --> C : ℝ;  hC : ∀ (n : ℕ) (p : P), |pd v (chi n) p| ≤ C
  refine ⟨fun n => (cut n f).2.2.2 v, ⟨_, ((MemLp.abs f.2.2.1).const_mul C).add (MemLp.abs (f.2.2.2 v)), fun n p => ?_⟩,
    fun p => (cut_near f p).mono fun n h => congrArg (fun L : P →L[ℝ] ℝ => L v * rho p) h.fderiv_eq⟩
  --> n : ℕ;  p : P
  --> ⊢ |(fun n => (w1 v) (cut n f)) n p| ≤ ((fun x => C * |fun p => ↑f p * rho p| x) + |fun p => pd v (↑f) p * rho p|) p
  change |pd v (fun p => chi n p * f.1 p) p * rho p| ≤ C * |f.1 p * rho p| + |pd v f.1 p * rho p|
  grw [pd_mul (chi_sm n) (sm f), add_mul, abs_add_le, mul_assoc, mul_assoc, abs_mul, abs_mul (chi n p), hC, chi_le, one_mul]

lemma NN_cut2 (f g : Hs) : Tendsto (fun n => NN (cut n f) (cut n g)) atTop (𝓝 (NN f g)) := (conv0 f).mul (conv0 g)
lemma NN_cut (f g : Hs) : Tendsto (fun n => NN (cut n f) g) atTop (𝓝 (NN f g)) := (conv0 f).mul (.const g.2.2.1)
lemma EE_cut2 (f g : Hs) : Tendsto (fun n => EE (cut n f) (cut n g)) atTop (𝓝 (EE f g)) :=
  ((conv1 _ f).mul (conv1 _ g)).add ((conv1 _ f).mul (conv1 _ g))
lemma EE_cut (f g : Hs) : Tendsto (fun n => EE (cut n f) g) atTop (𝓝 (EE f g)) :=
  ((conv1 _ f).mul (.const (g.2.2.2 _))).add ((conv1 _ f).mul (.const (g.2.2.2 _)))

/-- Poincaré's inequality extends from functions of compact support. -/
lemma extend {b : ℝ} (h : ∀ f : Hs, HasCompactSupport f.1 → NN f one = 0 → b * NN f f ≤ EE f f)
    (f : Hs) (hf : NN f one = 0) : b * NN f f ≤ EE f f := by
  have a := NN_cut one one
  --> a : Tendsto (fun n => (NN (cut n one)) one) atTop (𝓝 ((NN one) one))
  have c := (NN_cut f one).neg
  --> c : Tendsto (fun x => -(NN (cut x f)) one) atTop (𝓝 (-(NN f) one))
  have key := le_of_tendsto_of_tendsto'
    (((((a.mul a).mul (NN_cut2 f f)).add ((a.mul c).mul ((NN_cut2 f one).add (NN_cut2 one f)))).add
      ((c.mul c).mul (NN_cut2 one one))).const_mul b)
    ((((a.mul a).mul (EE_cut2 f f)).add ((a.mul c).mul ((EE_cut2 f one).add (EE_cut2 one f)))).add
      ((c.mul c).mul (EE_cut2 one one))) fun n => by
    --> n : ℕ  ⊢ (long)
    have := h (NN (cut n one) one • cut n f + (-NN (cut n f) one) • cut n one)
      (((cut_cs n f).mul_left (f := fun _ => _)).add ((cut_cs n one).mul_left (f := fun _ => _))) (by simp; /-> ⊢ (NN (cut n one)) one * (NN (cut n f)) one + -((NN (cut n f)) one * (NN (cut n one)) one) = 0 -/ ring)
    --> this : b * (NN ((NN (cut n one)) one • cut n f + -(NN (cut n f)) one • cut n one)) ((NN (cut n one)) one • cut n f + -(NN (cut n f)) one • cut n one) ≤ (EE ((NN (cut n one)) one • cut n f + -(NN (cut n f)) one • cut n one)) ((NN (cut n one)) one • cut n f + -(NN (cut n f)) one • cut n one)
    --> ⊢ (long)
    simp only [map_add, map_smul, LinearMap.add_apply, LinearMap.smul_apply, smul_eq_mul] at this
    linarith
  --> key : b * ((NN one) one * (NN one) one * (NN f) f + (NN one) one * -(NN f) one * ((NN f) one + (NN one) f) + -(NN f) one * -(NN f) one * (NN one) one) ≤ (NN one) one * (NN one) one * (EE f) f + (NN one) one * -(NN f) one * ((EE f) one + (EE one) f) + -(NN f) one * -(NN f) one * (EE one) one
  have p : 0 < NN one one := forms.None
  rw [hf] at key
  --> key : b * (… + (NN one) one * -0 * (0 + (NN one) f) + -0 * -0 * (NN one) one) ≤ … + (NN one) one * -0 * ((EE f) one + (EE one) f) + -0 * -0 * (EE one) one
  exact le_of_mul_le_mul_left (by linarith) (mul_pos p p)

lemma integral_pd {f} (h : Sm f) (hc : HasCompactSupport f) (v : P) : Integrable (pd v f) ∧ ∫ p, pd v f p = 0 := by
  have i : Integrable (pd v f) := (h.pd v).continuous.integrable_of_hasCompactSupport (hc.fderiv_apply ℝ v)
  refine ⟨i, ?_⟩
  --> ⊢ ∫ (p : P), pd v f p = 0
  have := integral_mul_fderiv_eq_neg_fderiv_mul_of_integrable (μ := (volume : Measure ℝ).prod volume)
    (f := fun _ : P => (1 : ℝ)) (g := f) (v := v) (by simp) (by simp only [one_mul]; /-> ⊢ Integrable (fun x => (fderiv ℝ f x) v) (volume.prod volume) -/ exact i)
    (by simp only [one_mul]; exact h.continuous.integrable_of_hasCompactSupport hc) (by simp) fun p _ => h.diff p
  --> this : ∫ (x : ℝ × ℝ), 1 * (fderiv ℝ f x) v ∂volume.prod volume = -∫ (x : ℝ × ℝ), (fderiv ℝ (fun x => 1) x) v * f x ∂volume.prod volume
  simpa [pd, Measure.volume_eq_prod] using this

/-- The divergence theorem for the field `f (A, B)`. -/
lemma divergence {f A B D : P → ℝ} (h : Sm f) (hc : HasCompactSupport f) (hA : Sm A) (hB : Sm B) {A' B' : ℝ → ℝ → ℝ}
    (dA : ∀ x y, HasDerivAt (fun x => A (x, y)) (A' x y) x) (dB : ∀ x y, HasDerivAt (fun y => B (x, y)) (B' x y) y)
    (hD : ∀ x y, D (x, y) = pd (1, 0) f (x, y) * A (x, y) + pd (0, 1) f (x, y) * B (x, y) + f (x, y) * (A' x y + B' x y)) :
    Integrable D ∧ ∫ p, D p = 0 := by
  obtain ⟨a1, a2⟩ := integral_pd (h.mul hA) hc.mul_right (1, 0)
  --> a1 : Integrable (pd (1, 0) fun x => f x * A x) volume
  --> a2 : ∫ (p : P), pd (1, 0) (fun x => f x * A x) p = 0
  obtain ⟨b1, b2⟩ := integral_pd (h.mul hB) hc.mul_right (0, 1)
  --> b1 : Integrable (pd (0, 1) fun x => f x * B x) volume
  --> b2 : ∫ (p : P), pd (0, 1) (fun x => f x * B x) p = 0
  have : D = fun p => pd (1, 0) (fun p => f p * A p) p + pd (0, 1) (fun p => f p * B p) p := by
    ext ⟨x, y⟩
    --> x y : ℝ  ⊢ D (x, y) = pd (1, 0) (fun p => f p * A p) (x, y) + pd (0, 1) (fun p => f p * B p) (x, y)
    rw [hD, pd_mul h hA, pd_mul h hB, (hA.dx x y).unique (dA x y), (hB.dy x y).unique (dB x y)]; /-> ⊢ pd (1, 0) f (x, y) * A (x, y) + pd (0, 1) f (x, y) * B (x, y) + f (x, y) * (A' x y + B' x y) = pd (1, 0) f (x, y) * A (x, y) + f (x, y) * A' x y + (pd (0, 1) f (x, y) * B (x, y) + f (x, y) * B' x y) -/ ring
  rw [this]
  --> ⊢ Integrable (fun p => pd (1, 0) (fun p => f p * A p) p + pd (0, 1) (fun p => f p * B p) p) volume ∧ ∫ (p : P), (fun p => pd (1, 0) (fun p => f p * A p) p + pd (0, 1) (fun p => f p * B p) p) p = 0
  exact ⟨a1.add b1, by rw [integral_add a1 b1, a2, b2, add_zero]⟩

/-- Far away, the drift alone makes the energy large. -/
lemma lyapunov {β θ : ℝ} (hθ : 0 ≤ θ) {K : Set P} (hK : IsCompact K) (hW : ∀ p ∉ K, β ≤ θ * W p.1 p.2) (f : Hs) :
    β * NN f f ≤ θ * EE f f + ∫ p in K, (β - θ * W p.1 p.2) * rho p ^ 2 * f.1 p ^ 2 := by
  have hWc := W_cont
  --> hWc : Continuous fun p => W p.1 p.2
  have key : ∀ f : Hs, HasCompactSupport f.1 →
      β * NN f f ≤ θ * EE f f + ∫ p in K, (β - θ * W p.1 p.2) * rho p ^ 2 * f.1 p ^ 2 := by
    intro f hc
    --> hc : HasCompactSupport ↑f
    have s := sm f
    --> s : Sm ↑f
    have c := s.continuous
    --> c : Continuous ↑f
    obtain ⟨d1, d2⟩ := divergence s hc (((s.mul rho_sm).mul rho_sm).mul Ux_sm) (((s.mul rho_sm).mul rho_sm).mul Uy_sm)
      (fun x y => (((s.dx x y).fun_mul (rho_dx x y)).fun_mul (rho_dx x y)).fun_mul (Ux_dx x y))
      (fun x y => (((s.dy x y).fun_mul (rho_dy x y)).fun_mul (rho_dy x y)).fun_mul (Uy_dy x y))
      (D := fun p => dens f.1 f.1 p - W p.1 p.2 * rho p ^ 2 * f.1 p ^ 2 -
        rho p ^ 2 * ((pd (1, 0) f.1 p - f.1 p * Ux p.1 p.2) ^ 2 + (pd (0, 1) f.1 p - f.1 p * Uy p.1 p.2) ^ 2))
      (fun x y => by simp only [dens, W]; /-> x y : ℝ  ⊢ (long) -/ ring)
    --> d1 : Integrable (fun p => dens (↑f) (↑f) p - W p.1 p.2 * rho p ^ 2 * ↑f p ^ 2 - rho p ^ 2 * ((pd (1, 0) (↑f) p - ↑f p * Ux p.1 p.2) ^ 2 + (pd (0, 1) (↑f) p - ↑f p * Uy p.1 p.2) ^ 2)) volume
    --> d2 : ∫ (p : P), dens (↑f) (↑f) p - W p.1 p.2 * rho p ^ 2 * ↑f p ^ 2 - rho p ^ 2 * ((pd (1, 0) (↑f) p - ↑f p * Ux p.1 p.2) ^ 2 + (pd (0, 1) (↑f) p - ↑f p * Uy p.1 p.2) ^ 2) = 0
    have i : Integrable (K.indicator fun p => (β - θ * W p.1 p.2) * rho p ^ 2 * f.1 p ^ 2) :=
      (ContinuousOn.integrableOn_compact hK (by fun_prop)).integrable_indicator hK.measurableSet
    have := integral_mono (((NN_int f f).const_mul β).add (d1.const_mul θ)) (((EE_int f f).const_mul θ).add i) fun p => by
      --> p : P
      --> ⊢ ((fun x => β * (↑f x * rho x * (↑f x * rho x))) + fun x => θ * (dens (↑f) (↑f) x - W x.1 x.2 * rho x ^ 2 * ↑f x ^ 2 - rho x ^ 2 * ((pd (1, 0) (↑f) x - ↑f x * Ux x.1 x.2) ^ 2 + (pd (0, 1) (↑f) x - ↑f x * Uy x.1 x.2) ^ 2))) p ≤ ((fun x => θ * dens (↑f) (↑f) x) + K.indicator fun p => …) p
      have q : 0 ≤ θ * (rho p ^ 2 * ((pd (1, 0) f.1 p - f.1 p * Ux p.1 p.2) ^ 2 +
        (pd (0, 1) f.1 p - f.1 p * Uy p.1 p.2) ^ 2)) := by positivity
      by_cases hp : p ∈ K
      --> hp : p ∈ K
      · simp only [Pi.add_apply, Set.indicator_of_mem hp]; /-> ⊢ β * (↑f p * rho p * (↑f p * rho p)) + θ * (dens (↑f) (↑f) p - W p.1 p.2 * rho p ^ 2 * ↑f p ^ 2 - rho p ^ 2 * ((pd (1, 0) (↑f) p - ↑f p * Ux p.1 p.2) ^ 2 + (pd (0, 1) (↑f) p - ↑f p * Uy p.1 p.2) ^ 2)) ≤ θ * dens (↑f) (↑f) p + … -/ linarith
      --> hp : p ∉ K
      · simp only [Pi.add_apply, Set.indicator_of_notMem hp]
        --> ⊢ β * (↑f p * rho p * (↑f p * rho p)) + θ * (dens (↑f) (↑f) p - W p.1 p.2 * rho p ^ 2 * ↑f p ^ 2 - rho p ^ 2 * ((pd (1, 0) (↑f) p - ↑f p * Ux p.1 p.2) ^ 2 + (pd (0, 1) (↑f) p - ↑f p * Uy p.1 p.2) ^ 2)) ≤ θ * dens (↑f) (↑f) p + 0
        linarith [mul_le_mul_of_nonneg_right (hW p hp) (sq_nonneg (rho p * f.1 p))]
    --> this : ∫ (x : P), ((fun x => β * (↑f x * rho x * (↑f x * rho x))) + fun x => θ * (dens (↑f) (↑f) x - W x.1 x.2 * rho x ^ 2 * ↑f x ^ 2 - rho x ^ 2 * ((pd (1, 0) (↑f) x - ↑f x * Ux x.1 x.2) ^ 2 + (pd (0, 1) (↑f) x - ↑f x * Uy x.1 x.2) ^ 2))) x ≤ ∫ (x : P), ((fun x => θ * dens (↑f) (↑f) x) + K.indicator fun p => (β - θ * W p.1 p.2) * rho p ^ 2 * ↑f p ^ 2) x
    rw [integral_add' ((NN_int f f).const_mul β) (d1.const_mul θ), integral_add' ((EE_int f f).const_mul θ) i,
      integral_const_mul, integral_const_mul, integral_const_mul, d2, integral_indicator hK.measurableSet] at this
    --> this : (β * ∫ (a : P), ↑f a * rho a * (↑f a * rho a)) + θ * 0 ≤ (θ * ∫ (a : P), dens (↑f) (↑f) a) + ∫ (x : P) in K, (β - θ * W x.1 x.2) * rho x ^ 2 * ↑f x ^ 2 ∂volume
    rw [NN_eq, EE_eq]; /-> ⊢ β * ∫ (p : P), ↑f p * rho p * (↑f p * rho p) ≤ (θ * ∫ (p : P), dens (↑f) (↑f) p) + … -/ linarith
  refine le_of_tendsto_of_tendsto ((NN_cut2 f f).const_mul β) (((EE_cut2 f f).const_mul θ).add_const _) ?_
  --> ⊢ (fun x => β * (NN (cut x f)) (cut x f)) ≤ᶠ[atTop] fun x => θ * (EE (cut x f)) (cut x f) + …
  filter_upwards [chi_one hK.isBounded] with n hn
  --> n : ℕ;  hn : ∀ p ∈ K, chi n p = 1  ⊢ β * (NN (cut n f)) (cut n f) ≤ θ * (EE (cut n f)) (cut n f) + …
  refine (key _ (cut_cs n f)).trans (le_of_eq ?_)
  --> ⊢ θ * (EE (cut n f)) (cut n f) + ∫ (p : P) in K, (β - θ * W p.1 p.2) * rho p ^ 2 * ↑(cut n f) p ^ 2 = …
  congr 1
  --> ⊢ ∫ (p : P) in K, (β - θ * W p.1 p.2) * rho p ^ 2 * ↑(cut n f) p ^ 2 = ∫ (p : P) in K, (β - θ * W p.1 p.2) * rho p ^ 2 * ↑f p ^ 2
  exact setIntegral_congr_fun hK.measurableSet fun p hp => by simp [cut, hn p hp]

lemma L2.cauchy {f g} (hf : L2 f) (hg : L2 g) : (∫ p, f p * g p) ^ 2 ≤ (∫ p, g p * g p) * ∫ p, f p * f p := by
  have := discrim_le_zero (a := ∫ p, f p * f p) (b := 2 * ∫ p, f p * g p) (c := ∫ p, g p * g p) fun t => by
    --> t : ℝ  ⊢ 0 ≤ (∫ (p : P), f p * f p) * (t * t) + (2 * ∫ (p : P), f p * g p) * t + ∫ (p : P), g p * g p
    have a := (hf.int hf).mul_const (t * t)
    --> a : Integrable (fun x => f x * f x * (t * t)) volume
    have b := ((hf.int hg).const_mul 2).mul_const t
    --> b : Integrable (fun x => 2 * (f x * g x) * t) volume
    rw [← integral_const_mul, ← integral_mul_const, ← integral_mul_const, ← integral_add' a b, ← integral_add (a.add b) (hg.int hg)]
    --> ⊢ 0 ≤ ∫ (a : P), ((fun x => f x * f x * (t * t)) + fun x => 2 * (f x * g x) * t) a + g a * g a
    exact integral_nonneg fun p => by simp only [Pi.add_apply, Pi.zero_apply]; /-> p : P  ⊢ 0 ≤ f p * f p * (t * t) + 2 * (f p * g p) * t + g p * g p -/ linarith [sq_nonneg (t * f p + g p)]
  --> this : discrim (∫ (p : P), f p * f p) (2 * ∫ (p : P), f p * g p) (∫ (p : P), g p * g p) ≤ 0
  rw [discrim] at this; /-> this : (2 * ∫ (p : P), f p * g p) ^ 2 - (4 * ∫ (p : P), f p * f p) * ∫ (p : P), g p * g p ≤ 0 -/ linarith

/-- A trial wave function `φ` with residual `r` gives the observable `φ / rho`. -/
lemma observable {φ X Y r : P → ℝ} {XX YY : ℝ → ℝ → ℝ} {μ : ℝ} (s : Sm φ) (sX : Sm X) (sY : Sm Y)
    (dx : ∀ x y, HasDerivAt (fun x => φ (x, y)) (X (x, y)) x) (dy : ∀ x y, HasDerivAt (fun y => φ (x, y)) (Y (x, y)) y)
    (dxx : ∀ x y, HasDerivAt (fun x => X (x, y)) (XX x y) x) (dyy : ∀ x y, HasDerivAt (fun y => Y (x, y)) (YY x y) y)
    (hr : ∀ x y, r (x, y) = (W x y - μ) * φ (x, y) - XX x y - YY x y) (l0 : L2 φ) (lr : L2 r)
    (lx : L2 fun p => X p + Ux p.1 p.2 * φ p) (ly : L2 fun p => Y p + Uy p.1 p.2 * φ p) :
    ∃ g : Hs, NN g g = (∫ p, φ p * φ p) ∧ EE g g - μ * NN g g = (∫ p, φ p * r p) ∧
      ∀ f, (EE f g - μ * NN f g) ^ 2 ≤ (∫ p, r p * r p) * NN f f := by
  have r0 := fun p => (rho_pos p).ne'
  --> r0 : ∀ (p : P), rho p ≠ 0
  have sg : Sm fun p => φ p / rho p := s.div rho_sm r0
  have e0 : ∀ p, φ p / rho p * rho p = φ p := fun p => div_mul_cancel₀ _ (r0 p)
  have e1 : ∀ p, pd (1, 0) (fun p => φ p / rho p) p * rho p = X p + Ux p.1 p.2 * φ p := fun ⟨x, y⟩ => by
    --> x✝ : P;  x y : ℝ
    --> ⊢ pd (1, 0) (fun p => φ p / rho p) (x, y) * rho (x, y) = X (x, y) + Ux (x, y).1 (x, y).2 * φ (x, y)
    have := r0 (x, y)
    --> this : rho (x, y) ≠ 0
    rw [(sg.dx x y).unique ((dx x y).fun_div (rho_dx x y) this)]; field_simp; /-> ⊢ X (x, y) - -(φ (x, y) * Ux x y) = X (x, y) + φ (x, y) * Ux x y -/ ring
  have e2 : ∀ p, pd (0, 1) (fun p => φ p / rho p) p * rho p = Y p + Uy p.1 p.2 * φ p := fun ⟨x, y⟩ => by
    --> x✝ : P;  x y : ℝ
    --> ⊢ pd (0, 1) (fun p => φ p / rho p) (x, y) * rho (x, y) = Y (x, y) + Uy (x, y).1 (x, y).2 * φ (x, y)
    have := r0 (x, y)
    --> this : rho (x, y) ≠ 0
    rw [(sg.dy x y).unique ((dy x y).fun_div (rho_dy x y) this)]; field_simp; /-> ⊢ Y (x, y) - -(φ (x, y) * Uy x y) = Y (x, y) + φ (x, y) * Uy x y -/ ring
  let g : Hs := ⟨fun p => φ p / rho p, sg, by simpa only [e0] using l0, fun v => by
    --> v : P  ⊢ L2 fun p => pd v (fun p => φ p / rho p) p * rho p
    refine (congrArg L2 ?_).mp ((MemLp.const_mul lx v.1).add (MemLp.const_mul ly v.2))
    --> ⊢ ((fun x => v.1 * (X x + Ux x.1 x.2 * φ x)) + fun x => v.2 * (Y x + Uy x.1 x.2 * φ x)) = …
    ext p
    --> p : P
    --> ⊢ ((fun x => v.1 * (X x + Ux x.1 x.2 * φ x)) + fun x => v.2 * (Y x + Uy x.1 x.2 * φ x)) p = pd v (fun p => φ p / rho p) p * rho p
    have : v = v.1 • ((1, 0) : P) + v.2 • ((0, 1) : P) := by simp
    conv_rhs => rw [this]
    --> ⊢ … = pd (v.1 • (1, 0) + v.2 • (0, 1)) (fun p => φ p / rho p) p * rho p
    simp only [Pi.add_apply, ← e1, ← e2, pd, map_add, map_smul, smul_eq_mul]; /-> ⊢ v.1 * ((fderiv ℝ (fun p => φ p / rho p) p) (1, 0) * rho p) + v.2 * ((fderiv ℝ (fun p => φ p / rho p) p) (0, 1) * rho p) = (v.1 * (fderiv ℝ (fun p => φ p / rho p) p) (1, 0) + v.2 * (fderiv ℝ (fun p => φ p / rho p) p) (0, 1)) * rho p -/ ring⟩
  have key : ∀ f : Hs, HasCompactSupport f.1 → EE f g - μ * NN f g = ∫ p, w0 f p * r p := by
    intro f hc
    --> f : ↥Hs;  hc : HasCompactSupport ↑f
    have d := (divergence (sm f) hc (rho_sm.mul (sX.add (Ux_sm.mul s))) (rho_sm.mul (sY.add (Uy_sm.mul s)))
      (fun x y => (rho_dx x y).fun_mul ((dxx x y).fun_add ((Ux_dx x y).fun_mul (dx x y))))
      (fun x y => (rho_dy x y).fun_mul ((dyy x y).fun_add ((Uy_dy x y).fun_mul (dy x y))))
      (D := (dens f.1 g.1 - fun p => μ * (f.1 p * rho p * (g.1 p * rho p))) - fun p => f.1 p * rho p * r p)
      (fun x y => by simp only [Pi.sub_apply, dens, g, e0, e1, e2, hr, W]; ring)).2
    --> d : ∫ (p : P), ((dens ↑f ↑g - fun p => μ * (↑f p * rho p * (↑g p * rho p))) - fun p => ↑f p * rho p * r p) p = 0
    rw [integral_sub' ((EE_int f g).sub ((NN_int f g).const_mul μ)) (f.2.2.1.int lr),
      integral_sub' (EE_int f g) ((NN_int f g).const_mul μ), integral_const_mul] at d
    --> d : ((∫ (a : P), dens (↑f) (↑g) a) - μ * ∫ (a : P), ↑f a * rho a * (↑g a * rho a)) - ∫ (a : P), ↑f a * rho a * r a = 0
    rw [EE_eq, NN_eq]
    --> ⊢ (∫ (p : P), dens (↑f) (↑g) p) - μ * ∫ (p : P), ↑f p * rho p * (↑g p * rho p) = ∫ (p : P), w0 f p * r p
    exact sub_eq_zero.1 d
  have all : ∀ f : Hs, EE f g - μ * NN f g = ∫ p, f.1 p * rho p * r p := fun f =>
    tendsto_nhds_unique (((EE_cut f g).sub ((NN_cut f g).const_mul μ)).congr fun n => key _ (cut_cs n f))
      ((conv0 f).mul (.const lr))
  refine ⟨g, ?_, ?_, fun f => ?_⟩
  --> ⊢ (NN g) g = ∫ (p : P), φ p * φ p
  · simp only [NN_eq, g, e0]
  --> ⊢ (EE g) g - μ * (NN g) g = ∫ (p : P), φ p * r p
  · rw [all]; /-> ⊢ ∫ (p : P), ↑g p * rho p * r p = ∫ (p : P), φ p * r p -/ simp only [g, e0]
  --> f : ↥Hs
  · rw [all]; /-> ⊢ (∫ (p : P), ↑f p * rho p * r p) ^ 2 ≤ (∫ (p : P), r p * r p) * (NN f) f -/ exact f.2.2.1.cauchy lr

end Gap
end

/-! Inequalities on one rectangle, and the banded factorization. -/
noncomputable section
namespace Gap
open Finset

macro "intg" : tactic => `(tactic| exact Continuous.intervalIntegrable (by fun_prop) _ _)

lemma int_sq_sub {g : ℝ → ℝ} (hg : Continuous g) (a b m : ℝ) :
    ∫ x in a..b, (g x - m) ^ 2 = (∫ x in a..b, g x ^ 2) - 2 * m * (∫ x in a..b, g x) + (b - a) * m ^ 2 := by
  simp only [show ∀ x, (g x - m) ^ 2 = g x ^ 2 - 2 * m * g x + m ^ 2 from fun x => by ring]
  --> ⊢ ∫ (x : ℝ) in a..b, g x ^ 2 - 2 * m * g x + m ^ 2 = …
  rw [intervalIntegral.integral_add (by intg) (by intg), intervalIntegral.integral_sub (by intg) (by intg)]
  --> ⊢ ((∫ (x : ℝ) in a..b, g x ^ 2) - ∫ (x : ℝ) in a..b, 2 * m * g x) + ∫ (x : ℝ) in a..b, m ^ 2 = …
  simp

lemma int_cs {g : ℝ → ℝ} (hg : Continuous g) {a b : ℝ} (h : a ≤ b) :
    (∫ x in a..b, g x) ^ 2 ≤ (b - a) * ∫ x in a..b, g x ^ 2 := by
  have := discrim_le_zero (a := b - a) (b := -2 * ∫ x in a..b, g x) (c := ∫ x in a..b, g x ^ 2) fun m => by
    linarith [int_sq_sub hg a b m, intervalIntegral.integral_nonneg (μ := volume) h fun x _ => sq_nonneg (g x - m)]
  rw [discrim] at this; linarith

lemma osc {g g' : ℝ → ℝ} (hg : ∀ x, HasDerivAt g (g' x) x) (hc : Continuous g') {a b x : ℝ} (h : x ∈ Set.Icc a b) :
    (g x - g a) ^ 2 ≤ (b - a) * ∫ x in a..b, g' x ^ 2 := by
  rw [← intervalIntegral.integral_eq_sub_of_hasDerivAt (fun x _ => hg x) (by intg)]
  --> ⊢ (∫ (y : ℝ) in a..x, g' y) ^ 2 ≤ (b - a) * ∫ (x : ℝ) in a..b, g' x ^ 2
  exact (int_cs hc h.1).trans (mul_le_mul (by linarith [h.2])
    (intervalIntegral.integral_mono_interval le_rfl h.1 h.2 (.of_forall fun _ => sq_nonneg _) (by intg))
    (intervalIntegral.integral_nonneg h.1 fun _ _ => sq_nonneg _) (by linarith [h.1, h.2]))

lemma var_le {g : ℝ → ℝ} (hg : Continuous g) {a b B : ℝ} (h : a < b) (hB : ∀ x ∈ Set.Icc a b, (g x - g a) ^ 2 ≤ B) :
    ∫ x in a..b, g x ^ 2 ≤ (∫ x in a..b, g x) ^ 2 / (b - a) + (b - a) * B := by
  have h1 := intervalIntegral.integral_mono_on (μ := volume) h.le (by intg) (by intg) hB
  --> h1 : ∫ (u : ℝ) in a..b, (g u - g a) ^ 2 ≤ ∫ (u : ℝ) in a..b, B
  rw [int_sq_sub hg, intervalIntegral.integral_const, smul_eq_mul] at h1
  --> h1 : ((∫ (x : ℝ) in a..b, g x ^ 2) - 2 * g a * ∫ (x : ℝ) in a..b, g x) + (b - a) * g a ^ 2 ≤ (b - a) * B
  have : 2 * g a * (∫ x in a..b, g x) - (b - a) * g a ^ 2 ≤ (∫ x in a..b, g x) ^ 2 / (b - a) := by
    rw [le_div_iff₀ (by linarith)]; /-> ⊢ ((2 * g a * ∫ (x : ℝ) in a..b, g x) - (b - a) * g a ^ 2) * (b - a) ≤ (∫ (x : ℝ) in a..b, g x) ^ 2 -/ linarith [sq_nonneg ((∫ x in a..b, g x) - (b - a) * g a)]
  linarith

lemma flux {g g' : ℝ → ℝ} (hg : ∀ x, HasDerivAt g (g' x) x) (hc : Continuous g') {a b : ℝ} (h : a < b) (p q : ℝ) :
    2 * q * g b - 2 * p * g a - 2 * ((q - p) / (b - a)) * (∫ x in a..b, g x) - (b - a) * (p ^ 2 + q ^ 2) / 2
      ≤ ∫ x in a..b, g' x ^ 2 := by
  have gc : Continuous g := continuous_iff_continuousAt.2 fun x => (hg x).continuousAt
  have h0 : 0 < b - a := by linarith
  obtain ⟨s, rfl⟩ : ∃ s, q = p + s * (b - a) := ⟨(q - p) / (b - a), by field_simp; /-> ⊢ q = p + (q - p) -/ ring⟩
  --> ⊢ (2 * (p + s * (b - a)) * g b - 2 * p * g a - 2 * ((p + s * (b - a) - p) / (b - a)) * ∫ (x : ℝ) in a..b, g x) - (b - a) * (p ^ 2 + (p + s * (b - a)) ^ 2) / 2 ≤ ∫ (x : ℝ) in a..b, g' x ^ 2
  rw [show (p + s * (b - a) - p) / (b - a) = s by field_simp; /-> ⊢ p + s * (b - a) - p = s * (b - a) -/ ring]
  --> ⊢ (… - 2 * s * ∫ (x : ℝ) in a..b, g x) - … ≤ ∫ (x : ℝ) in a..b, g' x ^ 2
  have e := intervalIntegral.integral_eq_sub_of_hasDerivAt (a := a) (b := b)
    (f := fun x => 2 * (p + s * (x - a)) * g x - (p ^ 2 * (x - a) + p * s * (x - a) ^ 2 + s ^ 2 / 3 * (x - a) ^ 3))
    (f' := fun x => g' x ^ 2 + 2 * s * g x - (g' x - (p + s * (x - a))) ^ 2) (fun x _ => by
      --> x : ℝ;  x✝ : x ∈ Set.uIcc a b
      --> ⊢ HasDerivAt (fun x => 2 * (p + s * (x - a)) * g x - (p ^ 2 * (x - a) + p * s * (x - a) ^ 2 + s ^ 2 / 3 * (x - a) ^ 3)) (g' x ^ 2 + 2 * s * g x - (g' x - (p + s * (x - a))) ^ 2) x
      have i := (hasDerivAt_id' x).sub_const a
      --> i : HasDerivAt (fun x => x - a) 1 x
      exact (((((i.const_mul s).const_add p).const_mul 2).fun_mul (hg x)).fun_sub
        (((i.const_mul _).fun_add ((i.fun_pow 2).const_mul _)).fun_add ((i.fun_pow 3).const_mul _))).congr_deriv
        (by push_cast; ring)) (by intg)
  --> e : ∫ (y : ℝ) in a..b, g' y ^ 2 + 2 * s * g y - (g' y - (p + s * (y - a))) ^ 2 = 2 * (p + s * (b - a)) * g b - (p ^ 2 * (b - a) + p * s * (b - a) ^ 2 + s ^ 2 / 3 * (b - a) ^ 3) - (2 * (p + s * (a - a)) * g a - (p ^ 2 * (a - a) + p * s * (a - a) ^ 2 + s ^ 2 / 3 * (a - a) ^ 3))
  rw [intervalIntegral.integral_sub (by intg) (by intg), intervalIntegral.integral_add (by intg) (by intg),
    intervalIntegral.integral_const_mul] at e
  --> e : ((∫ (x : ℝ) in a..b, g' x ^ 2) + 2 * s * ∫ (x : ℝ) in a..b, g x) - ∫ (x : ℝ) in a..b, (g' x - (p + s * (x - a))) ^ 2 = …
  linarith [intervalIntegral.integral_nonneg (μ := volume) h.le fun x _ => sq_nonneg (g' x - (p + s * (x - a))),
    show 0 ≤ s ^ 2 * (b - a) ^ 3 by positivity]

lemma par_cont {f : ℝ → ℝ → ℝ} (h : Continuous fun p : P => f p.1 p.2) (a b : ℝ) :
    Continuous fun x => ∫ y in a..b, f x y :=
  intervalIntegral.continuous_parametric_intervalIntegral_of_continuous' h a b

/-- The energy in the inner variable controls the differences between the mean and the means on two sides. -/
lemma sides {f f' : ℝ → ℝ → ℝ} (hf : ∀ y x, HasDerivAt (f y) (f' y x) x) (c0 : Continuous fun p : P => f p.1 p.2)
    (c1 : Continuous fun p : P => f' p.1 p.2) {a b c d : ℝ} (h : a < b) (k : c < d) :
    2 * (d - c) / (b - a) * (((∫ y in c..d, f y b) / (d - c) - (∫ y in c..d, ∫ x in a..b, f y x) / ((b - a) * (d - c))) ^ 2 +
      ((∫ y in c..d, f y a) / (d - c) - (∫ y in c..d, ∫ x in a..b, f y x) / ((b - a) * (d - c))) ^ 2)
      ≤ ∫ y in c..d, ∫ x in a..b, f' y x ^ 2 := by
  have h0 : 0 < b - a := by linarith
  have k0 : 0 < d - c := by linarith
  have i0 := par_cont c0 a b
  --> i0 : Continuous fun x => ∫ (y : ℝ) in a..b, f x y
  have i1 := par_cont (f := fun y x => f' y x ^ 2) (c1.pow 2) a b
  --> i1 : Continuous fun x => ∫ (y : ℝ) in a..b, f' x y ^ 2
  have ia : Continuous (f · a) := c0.comp (Continuous.prodMk_left a)
  have ib : Continuous (f · b) := c0.comp (Continuous.prodMk_left b)
  set m := (∫ y in c..d, ∫ x in a..b, f y x) / ((b - a) * (d - c)) with hm
  --> ⊢ 2 * (d - c) / (b - a) * ((… - m) ^ 2 + (… - m) ^ 2) ≤ …
  have := intervalIntegral.integral_mono_on (μ := volume) k.le (by intg) (by intg) fun y _ =>
    flux (hf y) (c1.comp (Continuous.prodMk_right y)) h (2 / (b - a) * (m - (∫ y in c..d, f y a) / (d - c)))
      (2 / (b - a) * ((∫ y in c..d, f y b) / (d - c) - m))
  refine le_trans (le_of_eq ?_) this
  rw [intervalIntegral.integral_sub (by intg) (by intg), intervalIntegral.integral_sub (by intg) (by intg),
    intervalIntegral.integral_sub (by intg) (by intg), intervalIntegral.integral_const]
  simp only [intervalIntegral.integral_const_mul, smul_eq_mul, hm]
  field_simp; ring

lemma poincare {f : P → ℝ} (s : Sm f) {a b c d : ℝ} (h : a < b) (k : c < d) :
    ∫ x in a..b, ∫ y in c..d, f (x, y) ^ 2 ≤ (∫ x in a..b, ∫ y in c..d, f (x, y)) ^ 2 / ((b - a) * (d - c)) +
      (b - a) ^ 2 * (∫ y in c..d, ∫ x in a..b, pd (1, 0) f (x, y) ^ 2) +
      (d - c) ^ 2 * ∫ x in a..b, ∫ y in c..d, pd (0, 1) f (x, y) ^ 2 := by
  have h0 : 0 < b - a := by linarith
  have k0 : 0 < d - c := by linarith
  have c0 := s.continuous
  --> c0 : Continuous f
  have c1 := (s.pd (1, 0)).continuous
  --> c1 : Continuous (pd (1, 0) f)
  have c2 := (s.pd (0, 1)).continuous
  --> c2 : Continuous (pd (0, 1) f)
  have i0 := par_cont (f := fun x y => f (x, y)) c0 c d
  --> i0 : Continuous fun x => ∫ (y : ℝ) in c..d, f (x, y)
  have A := intervalIntegral.integral_mono_on (μ := volume) h.le (by intg) (by intg) fun x _ =>
    var_le (g := fun y => f (x, y)) (by fun_prop) k fun y hy => osc (s.dy x) (by fun_prop) hy
  --> A : ∫ (u : ℝ) in a..b, ∫ (x : ℝ) in c..d, f (u, x) ^ 2 ≤ ∫ (u : ℝ) in a..b, (∫ (x : ℝ) in c..d, f (u, x)) ^ 2 / (d - c) + (d - c) * ((d - c) * ∫ (x : ℝ) in c..d, pd (0, 1) f (u, x) ^ 2)
  rw [intervalIntegral.integral_add (by intg) (by intg)] at A
  --> A : … ≤ (∫ (x : ℝ) in a..b, (∫ (x_1 : ℝ) in c..d, f (x, x_1)) ^ 2 / (d - c)) + ∫ (x : ℝ) in a..b, (d - c) * ((d - c) * ∫ (x_1 : ℝ) in c..d, pd (0, 1) f (x, x_1) ^ 2)
  simp only [intervalIntegral.integral_const_mul, intervalIntegral.integral_div] at A
  --> A : … ≤ (∫ (x : ℝ) in a..b, …) / (d - c) + (d - c) * ((d - c) * ∫ (x : ℝ) in a..b, …)
  have B := var_le i0 h (B := (d - c) * ((b - a) * ∫ y in c..d, ∫ x in a..b, pd (1, 0) f (x, y) ^ 2)) fun x hx => by
    --> x : ℝ;  hx : x ∈ Set.Icc a b
    --> ⊢ ((∫ (y : ℝ) in c..d, f (x, y)) - ∫ (y : ℝ) in c..d, f (a, y)) ^ 2 ≤ (d - c) * ((b - a) * …)
    rw [← intervalIntegral.integral_sub (by intg) (by intg)]
    --> ⊢ (∫ (x_1 : ℝ) in c..d, f (x, x_1) - f (a, x_1)) ^ 2 ≤ …
    refine (int_cs (by fun_prop) k.le).trans (mul_le_mul_of_nonneg_left ?_ k0.le)
    --> ⊢ ∫ (x_1 : ℝ) in c..d, (f (x, x_1) - f (a, x_1)) ^ 2 ≤ (b - a) * …
    rw [← intervalIntegral.integral_const_mul]
    --> ⊢ … ≤ ∫ (x : ℝ) in c..d, (b - a) * ∫ (x_1 : ℝ) in a..b, pd (1, 0) f (x_1, x) ^ 2
    exact intervalIntegral.integral_mono_on k.le (by intg) (by intg) fun y _ => osc (s.dx · y) (by fun_prop) hx
  --> B : ∫ (x : ℝ) in a..b, (∫ (y : ℝ) in c..d, f (x, y)) ^ 2 ≤ (∫ (x : ℝ) in a..b, ∫ (y : ℝ) in c..d, f (x, y)) ^ 2 / (b - a) + (b - a) * ((d - c) * ((b - a) * ∫ (y : ℝ) in c..d, ∫ (x : ℝ) in a..b, pd (1, 0) f (x, y) ^ 2))
  grw [A, B]
  --> ⊢ (… / (b - a) + (b - a) * ((d - c) * ((b - a) * …))) / (d - c) + (d - c) * ((d - c) * ∫ (x : ℝ) in a..b, ∫ (x_1 : ℝ) in c..d, pd (0, 1) f (x, x_1) ^ 2) ≤ ((∫ (x : ℝ) in a..b, ∫ (y : ℝ) in c..d, f (x, y)) ^ 2 / ((b - a) * (d - c)) + (b - a) ^ 2 * ∫ (y : ℝ) in c..d, ∫ (x : ℝ) in a..b, pd (1, 0) f (x, y) ^ 2) + …
  apply le_of_eq; field_simp

lemma box_eq {f : P → ℝ} (hf : Continuous f) {a b c d : ℝ} (h : a ≤ b) (k : c ≤ d) :
    ∫ p in Set.Icc a b ×ˢ Set.Icc c d, f p = ∫ x in a..b, ∫ y in c..d, f (x, y) := by
  rw [Measure.volume_eq_prod, setIntegral_prod _ (hf.continuousOn.integrableOn_compact (isCompact_Icc.prod isCompact_Icc))]
  --> ⊢ ∫ (x : ℝ) in Set.Icc a b, ∫ (y : ℝ) in Set.Icc c d, f (x, y) ∂volume ∂volume = …
  simp only [intervalIntegral.integral_of_le h, intervalIntegral.integral_of_le k, integral_Icc_eq_integral_Ioc]

lemma box_swap {f : P → ℝ} (hf : Continuous f) {a b c d : ℝ} (h : a ≤ b) (k : c ≤ d) :
    ∫ y in c..d, ∫ x in a..b, f (x, y) = ∫ x in a..b, ∫ y in c..d, f (x, y) := by
  rw [← box_eq hf h k, Measure.volume_eq_prod, ← setIntegral_prod_swap]
  --> ⊢ … = ∫ (z : ℝ × ℝ) in Set.Icc c d ×ˢ Set.Icc a b, f z.swap ∂volume.prod volume
  exact (box_eq (hf.comp continuous_swap) k h).symm

/-- Resistances in series. -/
lemma chain {n : ℕ} {k : ℝ} {h s m L X : ℕ → ℝ} (hk : 0 < k) (hh : ∀ i < n, 0 < h i) (hs : ∀ i < n, 0 < s i)
    (hX : ∀ i < n, 2 * k / h i * ((L (i + 1) - m i) ^ 2 + (L i - m i) ^ 2) ≤ X i) :
    ∑ i ∈ range n, (if i + 1 < n then 2 * k / (h i / s i + h (i + 1) / s (i + 1)) else 0) * (m i - m (i + 1)) ^ 2
      ≤ ∑ i ∈ range n, s i * X i := by
  cases n with
  --> hh : ∀ i < 0, 0 < h i;  hs : ∀ i < 0, 0 < s i
  --> hX : ∀ i < 0, 2 * k / h i * ((L (i + 1) - m i) ^ 2 + (L i - m i) ^ 2) ≤ X i
  --> ⊢ ∑ i ∈ range 0, (if i + 1 < 0 then … else 0) * (m i - m (i + 1)) ^ 2 ≤ ∑ i ∈ range 0, s i * X i
  | zero => simp
  | succ n =>
  --> hh : ∀ i < n + 1, 0 < h i;  hs : ∀ i < n + 1, 0 < s i
  --> hX : ∀ i < n + 1, 2 * k / h i * ((L (i + 1) - m i) ^ 2 + (L i - m i) ^ 2) ≤ X i
  --> ⊢ ∑ i ∈ range (n + 1), (if i + 1 < n + 1 then … else 0) * (m i - m (i + 1)) ^ 2 ≤ ∑ i ∈ range (n + 1), s i * X i
  have hr : ∀ i < n + 1, 0 < h i / s i := fun i hi => div_pos (hh i hi) (hs i hi)
  calc _ ≤ ∑ i ∈ range n, (2 * k * (L (i + 1) - m i) ^ 2 / (h i / s i) +
        2 * k * (L (i + 1) - m (i + 1)) ^ 2 / (h (i + 1) / s (i + 1))) := by
        rw [sum_range_succ, if_neg (by simp), zero_mul, add_zero]
        --> ⊢ ∑ x ∈ range n, (if x + 1 < n + 1 then 2 * k / (h x / s x + h (x + 1) / s (x + 1)) else 0) * (m x - m (x + 1)) ^ 2 ≤ …
        refine sum_le_sum fun i hi => ?_
        --> i : ℕ;  hi : i ∈ range n
        --> ⊢ (if i + 1 < n + 1 then 2 * k / (h i / s i + h (i + 1) / s (i + 1)) else 0) * (m i - m (i + 1)) ^ 2 ≤ … + …
        rw [mem_range] at hi
        --> hi : i < n
        have a := hr i (by omega)
        --> a : 0 < h i / s i
        have b := hr (i + 1) (by omega)
        --> b : 0 < h (i + 1) / s (i + 1)
        rw [if_pos (by omega)]
        --> ⊢ … * (m i - m (i + 1)) ^ 2 ≤ …
        generalize h i / s i = p at *
        --> p : ℝ;  a : 0 < p
        --> ⊢ 2 * k / (p + h (i + 1) / s (i + 1)) * (m i - m (i + 1)) ^ 2 ≤ 2 * k * (L (i + 1) - m i) ^ 2 / p + …
        generalize h (i + 1) / s (i + 1) = q at *
        --> q : ℝ;  b : 0 < q
        --> ⊢ 2 * k / (p + q) * (m i - m (i + 1)) ^ 2 ≤ 2 * k * (L (i + 1) - m i) ^ 2 / p + 2 * k * (L (i + 1) - m (i + 1)) ^ 2 / q
        field_simp
        --> ⊢ p * q * (m i - m (i + 1)) ^ 2 ≤ (p + q) * (q * (L (i + 1) - m i) ^ 2 + p * (L (i + 1) - m (i + 1)) ^ 2)
        linarith [sq_nonneg ((L (i + 1) - m i) * q + (L (i + 1) - m (i + 1)) * p)]
    _ ≤ ∑ i ∈ range (n + 1), (2 * k * (L (i + 1) - m i) ^ 2 / (h i / s i) + 2 * k * (L i - m i) ^ 2 / (h i / s i)) := by
        rw [sum_add_distrib, sum_add_distrib, sum_range_succ _ n, sum_range_succ' _ n]
        --> ⊢ ∑ x ∈ range n, 2 * k * (L (x + 1) - m x) ^ 2 / (h x / s x) + ∑ x ∈ range n, 2 * k * (L (x + 1) - m (x + 1)) ^ 2 / (h (x + 1) / s (x + 1)) ≤ ∑ x ∈ range n, 2 * k * (L (x + 1) - m x) ^ 2 / (h x / s x) + 2 * k * (L (n + 1) - m n) ^ 2 / (h n / s n) + (∑ k_1 ∈ range n, 2 * k * (L (k_1 + 1) - m (k_1 + 1)) ^ 2 / (h (k_1 + 1) / s (k_1 + 1)) + 2 * k * (L 0 - m 0) ^ 2 / (h 0 / s 0))
        have a := hr 0 (by omega)
        --> a : 0 < h 0 / s 0
        have b := hr n (by omega)
        --> b : 0 < h n / s n
        exact add_le_add (le_add_of_nonneg_right (by positivity)) (le_add_of_nonneg_right (by positivity))
    _ ≤ _ := sum_le_sum fun i hi => by
        --> i : ℕ;  hi : i ∈ range (n + 1)
        --> ⊢ 2 * k * (L (i + 1) - m i) ^ 2 / (h i / s i) + 2 * k * (L i - m i) ^ 2 / (h i / s i) ≤ s i * X i
        rw [mem_range] at hi
        --> hi : i < n + 1
        have := hh i hi
        --> this : 0 < h i
        have := hs i hi
        --> this : 0 < s i
        grw [← hX i hi]
        --> ⊢ … ≤ s i * (2 * k / h i * ((L (i + 1) - m i) ^ 2 + (L i - m i) ^ 2))
        apply le_of_eq; /-> ⊢ 2 * k * (L (i + 1) - m i) ^ 2 / (h i / s i) + 2 * k * (L i - m i) ^ 2 / (h i / s i) = s i * (2 * k / h i * ((L (i + 1) - m i) ^ 2 + (L i - m i) ^ 2)) -/ field_simp

lemma sum_shift {N : ℕ} (F G : ℕ → ℝ) (hG : ∀ n, N ≤ n → G n = 0) (e : ℕ) :
    ∑ n ∈ range N, F n * G (n + e) = ∑ n ∈ range N, (if e ≤ n then F (n - e) else 0) * G n := by
  have a := sum_range_add (fun n => (if e ≤ n then F (n - e) else 0) * G n) N e
  --> a : ∑ x ∈ range (N + e), (if e ≤ x then F (x - e) else 0) * G x = ∑ x ∈ range N, (if e ≤ x then F (x - e) else 0) * G x + ∑ x ∈ range e, (if e ≤ N + x then F (N + x - e) else 0) * G (N + x)
  rw [add_comm N e, sum_range_add, sum_eq_zero (s := range e) fun n hn => by simp [mem_range.1 hn]] at a
  --> a : 0 + ∑ x ∈ range N, (if e ≤ e + x then F (e + x - e) else 0) * G (e + x) = …
  simpa [hG, add_comm e] using a

lemma sum_sq_band (t : ℕ → ℝ) (B : ℕ) :
    (∑ e ∈ range B, t e) ^ 2 = ∑ d ∈ range B, (if d = 0 then 1 else 2) * ∑ e ∈ range (B - d), t e * t (e + d) := by
  simp only [mul_sum]
  --> ⊢ (∑ e ∈ range B, t e) ^ 2 = ∑ x ∈ range B, ∑ i ∈ range (B - x), (if x = 0 then 1 else 2) * (t i * t (i + x))
  rw [sum_comm' (t' := range B) (s' := fun e => range (B - e)) (by intro d e; simp only [mem_range]; /-> d e : ℕ  ⊢ d < B ∧ e < B - d ↔ d < B - e ∧ e < B -/ omega)]
  --> ⊢ (∑ e ∈ range B, t e) ^ 2 = ∑ y ∈ range B, ∑ x ∈ range (B - y), (if x = 0 then 1 else 2) * (t y * t (y + x))
  induction B generalizing t with
  --> ⊢ (∑ e ∈ range 0, t e) ^ 2 = ∑ y ∈ range 0, ∑ x ∈ range (0 - y), (if x = 0 then 1 else 2) * (t y * t (y + x))
  | zero => simp
  | succ B ih =>
    --> ih : ∀ (t : ℕ → ℝ), (∑ e ∈ range B, t e) ^ 2 = ∑ y ∈ range B, ∑ x ∈ range (B - y), (if x = 0 then 1 else 2) * (t y * t (y + x))
    --> ⊢ (∑ e ∈ range (B + 1), t e) ^ 2 = ∑ y ∈ range (B + 1), ∑ x ∈ range (B + 1 - y), …
    have := ih fun e => t (e + 1)
    --> this : (∑ e ∈ range B, t (e + 1)) ^ 2 = ∑ y ∈ range B, ∑ x ∈ range (B - y), (if x = 0 then 1 else 2) * (t (y + 1) * t (y + x + 1))
    rw [sum_range_succ', sum_range_succ' _ B]
    --> ⊢ (∑ k ∈ range B, t (k + 1) + t 0) ^ 2 = ∑ k ∈ range B, ∑ x ∈ range (B + 1 - (k + 1)), (if x = 0 then 1 else 2) * (t (k + 1) * t (k + 1 + x)) + ∑ x ∈ range (B + 1 - 0), (if x = 0 then 1 else 2) * (t 0 * t (0 + x))
    simp only [Nat.add_sub_add_right, add_right_comm _ 1, ← this, Nat.sub_zero, sum_range_succ']
    --> ⊢ … = (∑ k ∈ range B, t (k + 1)) ^ 2 + (∑ k ∈ range B, (if k + 1 = 0 then 1 else 2) * (t 0 * t (0 + (k + 1))) + (if True then 1 else 2) * (t 0 * t (0 + 0)))
    simp [← mul_sum]; /-> ⊢ … = (∑ k ∈ range B, t (k + 1)) ^ 2 + (2 * (t 0 * ∑ k ∈ range B, t (k + 1)) + t 0 * t 0) -/ ring

lemma sum_flat (a b : ℕ) (F : ℕ → ℝ) : ∑ n ∈ range (a * b), F n = ∑ i ∈ range a, ∑ j ∈ range b, F (i * b + j) := by
  induction a with
  | zero => simp
  | succ a ih => rw [add_one_mul, sum_range_add, ih, sum_range_succ]

lemma sum_lag (m n : ℕ) (F : ℕ → ℝ) : ∑ a ∈ range ((m + 48) / 49), ∑ b ∈ range 7, ∑ c ∈ range 7,
    (if Numerics.lag a b c < m ∧ Numerics.lag a b c + 1 ≤ n then F (Numerics.lag a b c) else 0) =
    ∑ e ∈ range m, if e + 1 ≤ n then F e else 0 := by
  calc _ = ∑ e ∈ range ((m + 48) / 49 * 7 * 7), if e < m ∧ e + 1 ≤ n then F e else 0 := by rw [sum_flat, sum_flat]; /-> ⊢ … = ∑ i ∈ range ((m + 48) / 49), ∑ j ∈ range 7, ∑ j_1 ∈ range 7, if (i * 7 + j) * 7 + j_1 < m ∧ (i * 7 + j) * 7 + j_1 + 1 ≤ n then F ((i * 7 + j) * 7 + j_1) else 0 -/ rfl
    _ = _ := by
      simp only [ite_and]
      --> ⊢ (∑ x ∈ range ((m + 48) / 49 * 7 * 7), if x < m then if x + 1 ≤ n then F x else 0 else 0) = …
      rw [← sum_filter]
      --> ⊢ (∑ a ∈ range ((m + 48) / 49 * 7 * 7) with a < m, if a + 1 ≤ n then F a else 0) = …
      congr 1; ext e; simp only [mem_filter, mem_range]; /-> e : ℕ  ⊢ e < (m + 48) / 49 * 7 * 7 ∧ e < m ↔ e < m -/ omega

open Numerics (ny nx ldl band kfar knear km) in
lemma factorization (hy : 0 < nx) (hp : ∀ n < ny * nx, ldl n 0 ≠ 0) (v : ℕ → ℝ) (hv : ∀ n, ny * nx ≤ n → v n = 0) :
    ∑ n ∈ range (ny * nx), (∑ e ∈ range (nx + 1), ldl n e * v (n + e)) ^ 2 / ldl n 0 =
    ∑ n ∈ range (ny * nx), (kfar n * (v n - v (n + nx)) ^ 2 + knear n * (v n - v (n + 1)) ^ 2 - km n * v n ^ 2) := by
  have hL : ∀ n e, ldl n (nx + 1 + e) = ldl n e / ldl n 0 := fun n e => by
    --> n e : ℕ  ⊢ ldl n (nx + 1 + e) = ldl n e / ldl n 0
    rw [ldl, if_pos (by omega), Nat.add_sub_cancel_left]
  have hb : ∀ n < ny * nx, ∀ d < nx + 1, band n d = ∑ e ∈ range (nx + 1 - d),
      if e ≤ n then ldl (n - e) (e + d) * (ldl (n - e) e / ldl (n - e) 0) else 0 := fun n hn d hd => by
    --> n : ℕ;  hn : n < ny * nx;  d : ℕ;  hd : d < nx + 1
    --> ⊢ band n d = ∑ e ∈ range (nx + 1 - d), if e ≤ n then ldl (n - e) (e + d) * (ldl (n - e) e / ldl (n - e) 0) else 0
    have := Numerics.ldl.eq_1 n d
    --> this : ldl n d = if nx < d then ldl n (d - (nx + 1)) / ldl n 0 else band n d - ∑ a ∈ range ((nx - d + 48) / 49), ∑ b ∈ range 7, ∑ c ∈ range 7, if Numerics.lag a b c < nx - d ∧ Numerics.lag a b c + 1 ≤ n then ldl (n - (Numerics.lag a b c + 1)) (Numerics.lag a b c + 1 + d) * ldl (n - (Numerics.lag a b c + 1)) (nx + 1 + (Numerics.lag a b c + 1)) else 0
    rw [if_neg (by omega)] at this
    --> this : ldl n d = …
    simp only [hL] at this
    --> this : ldl n d = band n d - ∑ x ∈ range ((nx - d + 48) / 49), ∑ x_1 ∈ range 7, ∑ x_2 ∈ range 7, if Numerics.lag x x_1 x_2 < nx - d ∧ Numerics.lag x x_1 x_2 + 1 ≤ n then ldl (n - (Numerics.lag x x_1 x_2 + 1)) (Numerics.lag x x_1 x_2 + 1 + d) * (ldl (n - (Numerics.lag x x_1 x_2 + 1)) (Numerics.lag x x_1 x_2 + 1) / ldl (n - (Numerics.lag x x_1 x_2 + 1)) 0) else 0
    rw [sum_lag (nx - d) n fun e => ldl (n - (e + 1)) (e + 1 + d) * (ldl (n - (e + 1)) (e + 1) / ldl (n - (e + 1)) 0)] at this
    --> this : ldl n d = band n d - ∑ e ∈ range (nx - d), if e + 1 ≤ n then ldl (n - (e + 1)) (e + 1 + d) * (ldl (n - (e + 1)) (e + 1) / ldl (n - (e + 1)) 0) else 0
    rw [show nx + 1 - d = nx - d + 1 by omega, sum_range_succ', if_pos (Nat.zero_le _), Nat.sub_zero, zero_add,
      div_self (hp n hn), this]
    --> ⊢ band n d = (∑ k ∈ range (nx - d), if k + 1 ≤ n then ldl (n - (k + 1)) (k + 1 + d) * (ldl (n - (k + 1)) (k + 1) / ldl (n - (k + 1)) 0) else 0) + (band n d - ∑ e ∈ range (nx - d), if e + 1 ≤ n then ldl (n - (e + 1)) (e + 1 + d) * (ldl (n - (e + 1)) (e + 1) / ldl (n - (e + 1)) 0) else 0) * 1
    ring
  calc _ = ∑ d ∈ range (nx + 1), (if d = 0 then 1 else 2) * ∑ e ∈ range (nx + 1 - d), ∑ n ∈ range (ny * nx),
        ldl n (e + d) * (ldl n e / ldl n 0) * (v (n + e) * v (n + e + d)) := by
        simp only [sum_sq_band, sum_div, mul_sum]
        --> ⊢ ∑ x ∈ range (ny * nx), ∑ x_1 ∈ range (nx + 1), ∑ i ∈ range (nx + 1 - x_1), (if x_1 = 0 then 1 else 2) * (ldl x i * v (x + i) * (ldl x (i + x_1) * v (x + (i + x_1)))) / ldl x 0 = ∑ x ∈ range (nx + 1), ∑ x_1 ∈ range (nx + 1 - x), ∑ i ∈ range (ny * nx), (if x = 0 then 1 else 2) * (ldl i (x_1 + x) * (ldl i x_1 / ldl i 0) * (v (i + x_1) * v (i + x_1 + x)))
        rw [sum_comm]
        --> ⊢ ∑ y ∈ range (nx + 1), ∑ x ∈ range (ny * nx), ∑ i ∈ range (nx + 1 - y), (if y = 0 then 1 else 2) * (ldl x i * v (x + i) * (ldl x (i + y) * v (x + (i + y)))) / ldl x 0 = …
        refine sum_congr rfl fun d _ => ?_
        --> d : ℕ;  x✝ : d ∈ range (nx + 1)
        --> ⊢ ∑ x ∈ range (ny * nx), ∑ i ∈ range (nx + 1 - d), (if d = 0 then 1 else 2) * (ldl x i * v (x + i) * (ldl x (i + d) * v (x + (i + d)))) / ldl x 0 = ∑ x ∈ range (nx + 1 - d), ∑ i ∈ range (ny * nx), (if d = 0 then 1 else 2) * (ldl i (x + d) * (ldl i x / ldl i 0) * (v (i + x) * v (i + x + d)))
        rw [sum_comm]
        --> ⊢ ∑ y ∈ range (nx + 1 - d), ∑ x ∈ range (ny * nx), (if d = 0 then 1 else 2) * (ldl x y * v (x + y) * (ldl x (y + d) * v (x + (y + d)))) / ldl x 0 = …
        exact sum_congr rfl fun e _ => sum_congr rfl fun n _ => by rw [add_assoc]; /-> e : ℕ;  x✝¹ : e ∈ range (nx + 1 - d);  n : ℕ;  x✝ : n ∈ range (ny * nx)  ⊢ (if d = 0 then 1 else 2) * (ldl n e * v (n + e) * (ldl n (e + d) * v (n + (e + d)))) / ldl n 0 = (if d = 0 then 1 else 2) * (ldl n (e + d) * (ldl n e / ldl n 0) * (v (n + e) * v (n + (e + d)))) -/ ring
    _ = ∑ d ∈ range (nx + 1), (if d = 0 then 1 else 2) * ∑ n ∈ range (ny * nx), band n d * (v n * v (n + d)) := by
        refine sum_congr rfl fun d hd => congrArg _ ?_
        --> d : ℕ;  hd : d ∈ range (nx + 1)
        --> ⊢ ∑ e ∈ range (nx + 1 - d), ∑ n ∈ range (ny * nx), ldl n (e + d) * (ldl n e / ldl n 0) * (v (n + e) * v (n + e + d)) = ∑ n ∈ range (ny * nx), band n d * (v n * v (n + d))
        rw [sum_congr rfl fun e _ => sum_shift (N := ny * nx) (fun n => ldl n (e + d) * (ldl n e / ldl n 0))
          (fun n => v n * v (n + d)) (fun n hn => by simp [hv n hn]) e, sum_comm]
        --> ⊢ ∑ y ∈ range (ny * nx), ∑ x ∈ range (nx + 1 - d), (if x ≤ y then ldl (y - x) (x + d) * (ldl (y - x) x / ldl (y - x) 0) else 0) * (v y * v (y + d)) = …
        exact sum_congr rfl fun n hn => by rw [hb n (mem_range.1 hn) d (mem_range.1 hd), sum_mul]
    _ = ∑ n ∈ range (ny * nx), ((kfar n + knear n - km n) * v n ^ 2 - 2 * kfar n * v n * v (n + nx) - 2 * knear n * v n * v (n + 1)
        + (if nx ≤ n then kfar (n - nx) else 0) * v n ^ 2 + (if 1 ≤ n then knear (n - 1) else 0) * v n ^ 2) := by
        simp only [mul_sum]
        --> ⊢ ∑ x ∈ range (nx + 1), ∑ i ∈ range (ny * nx), (if x = 0 then 1 else 2) * (band i x * (v i * v (i + x))) = …
        rw [sum_comm]
        --> ⊢ ∑ y ∈ range (ny * nx), ∑ x ∈ range (nx + 1), (if x = 0 then 1 else 2) * (band y x * (v y * v (y + x))) = …
        refine sum_congr rfl fun n _ => ?_
        --> n : ℕ;  x✝ : n ∈ range (ny * nx)
        --> ⊢ ∑ x ∈ range (nx + 1), (if x = 0 then 1 else 2) * (band n x * (v n * v (n + x))) = … + …
        unfold band
        --> ⊢ ∑ x ∈ range (nx + 1), (if x = 0 then 1 else 2) * ((((if x = 0 then ((kfar n + knear n + if nx ≤ n then kfar (n - nx) else 0) + if 1 ≤ n then knear (n - 1) else 0) - km n else 0) - if x = nx then kfar n else 0) - if x = 1 then knear n else 0) * (v n * v (n + x))) = …
        generalize (if nx ≤ n then kfar (n - nx) else 0) = a
        --> a : ℝ
        --> ⊢ ∑ x ∈ range (nx + 1), (if x = 0 then 1 else 2) * ((((if x = 0 then (kfar n + knear n + a + if 1 ≤ n then knear (n - 1) else 0) - km n else 0) - if x = nx then kfar n else 0) - if x = 1 then knear n else 0) * (v n * v (n + x))) = … + a * v n ^ 2 + …
        generalize (if 1 ≤ n then knear (n - 1) else 0) = b
        --> b : ℝ
        --> ⊢ ∑ x ∈ range (nx + 1), (if x = 0 then 1 else 2) * ((((if x = 0 then kfar n + knear n + a + b - km n else 0) - if x = nx then kfar n else 0) - if x = 1 then knear n else 0) * (v n * v (n + x))) = … + b * v n ^ 2
        have pick : ∀ k < nx + 1, ∀ c : ℝ, ∑ d ∈ range (nx + 1), (if d = 0 then 1 else 2) * ((if d = k then c else 0) * (v n * v (n + d)))
            = (if k = 0 then 1 else 2) * (c * (v n * v (n + k))) := fun k hk c => by
          --> k : ℕ;  hk : k < nx + 1;  c : ℝ
          --> ⊢ ∑ d ∈ range (nx + 1), (if d = 0 then 1 else 2) * ((if d = k then c else 0) * (v n * v (n + d))) = (if k = 0 then 1 else 2) * (c * (v n * v (n + k)))
          rw [sum_eq_single_of_mem k (mem_range.2 hk) fun d _ hd => by simp [hd], if_pos rfl]
        simp only [sub_mul, mul_sub, sum_sub_distrib]
        --> ⊢ ∑ x ∈ range (nx + 1), (if x = 0 then 1 else 2) * (… * (v n * v (n + x))) - ∑ x ∈ range (nx + 1), (if x = 0 then 1 else 2) * ((if x = nx then kfar n else 0) * (v n * v (n + x))) - ∑ x ∈ range (nx + 1), (if x = 0 then 1 else 2) * ((if x = 1 then knear n else 0) * (v n * v (n + x))) = (kfar n + knear n) * v n ^ 2 - km n * v n ^ 2 - 2 * kfar n * v n * v (n + nx) - 2 * knear n * v n * v (n + 1) + a * v n ^ 2 + b * v n ^ 2
        rw [pick 0 (by omega), pick nx (by omega), pick 1 (by omega)]
        --> ⊢ (if 0 = 0 then 1 else 2) * ((kfar n + knear n + a + b - km n) * (v n * v (n + 0))) - (if nx = 0 then 1 else 2) * (kfar n * (v n * v (n + nx))) - (if 1 = 0 then 1 else 2) * (knear n * (v n * v (n + 1))) = …
        simp [hy.ne']; /-> ⊢ (kfar n + knear n + a + b - km n) * (v n * v n) - 2 * (kfar n * (v n * v (n + nx))) - 2 * (knear n * (v n * v (n + 1))) = … -/ ring
    _ = _ := by
        rw [sum_add_distrib, sum_add_distrib, ← sum_shift kfar (fun n => v n ^ 2) (fun n hn => by simp [hv n hn]),
          ← sum_shift knear (fun n => v n ^ 2) (fun n hn => by simp [hv n hn]), ← sum_add_distrib, ← sum_add_distrib]
        --> ⊢ ∑ x ∈ range (ny * nx), ((kfar x + knear x - km x) * v x ^ 2 - 2 * kfar x * v x * v (x + nx) - 2 * knear x * v x * v (x + 1) + kfar x * v (x + nx) ^ 2 + knear x * v (x + 1) ^ 2) = …
        exact sum_congr rfl fun n _ => by ring

end Gap
end

/-! Bounds for the potential on a cell, and outside the box. -/
noncomputable section
namespace Gap
open Finset
open Numerics (U Ux Uy Uxx Uyy ex qf qx qy qa qb qc cx cy amp wells rmul rex rqx rqy rUx rUy rUxx rUyy rU Wlow heavy light
  beta theta reach wall)

lemma near_mul {u m r v k s : ℝ} (h1 : |u - m| ≤ r) (h2 : |v - k| ≤ s) : |u * v - m * k| ≤ rmul m r k s := by
  have := (abs_nonneg _).trans h1
  --> this : 0 ≤ r
  rw [show u * v - m * k = m * (v - k) + (u - m) * k + (u - m) * (v - k) by ring, rmul]
  --> ⊢ |m * (v - k) + (u - m) * k + (u - m) * (v - k)| ≤ |m| * s + r * |k| + r * s
  grw [abs_add_three]; simp only [abs_mul]; /-> ⊢ |m| * |v - k| + |u - m| * |k| + |u - m| * |v - k| ≤ |m| * s + r * |k| + r * s -/ gcongr

lemma near_sum {f g r : ℕ → ℝ} (h : ∀ n, |f n - g n| ≤ r n) :
    |∑ n ∈ range 4, f n - ∑ n ∈ range 4, g n| ≤ ∑ n ∈ range 4, r n := by
  grw [← sum_sub_distrib, abs_sum_le_sum_abs]; /-> ⊢ ∑ i ∈ range 4, |f i - g i| ≤ ∑ n ∈ range 4, r n -/ exact sum_le_sum fun n _ => h n

section
variable {x y a b u v : ℝ} (hu : |u - x| ≤ a) (hv : |v - y| ≤ b)
include hu hv

lemma near_ex (n : ℕ) : |ex n u v - ex n x y| ≤ rex n x y a b := by
  have a0 := (abs_nonneg _).trans hu
  --> a0 : 0 ≤ a
  have b0 := (abs_nonneg _).trans hv
  --> b0 : 0 ≤ b
  have key : ∀ d r : ℝ, |d| ≤ r → |Real.exp d - 1| ≤ Real.exp r - 1 := fun d r h => by
    --> d r : ℝ;  h : |d| ≤ r  ⊢ |Real.exp d - 1| ≤ Real.exp r - 1
    rw [abs_le] at h ⊢
    --> h : -r ≤ d ∧ d ≤ r  ⊢ -(Real.exp r - 1) ≤ Real.exp d - 1 ∧ Real.exp d - 1 ≤ Real.exp r - 1
    exact ⟨by linarith [Real.add_one_le_exp d, Real.add_one_le_exp r, h.1], by grw [h.2]⟩
  rw [show ex n u v - ex n x y = ex n x y * (Real.exp (qf n u v - qf n x y) - 1) by
    simp only [ex, Real.exp_sub]; field_simp, abs_mul, rex]
  --> ⊢ |ex n x y| * |Real.exp (qf n u v - qf n x y) - 1| ≤ |ex n x y| * (Real.exp (|qx n x y| * a + |qy n x y| * b + |qa n| * a * a + |qb n| * a * b + |qc n| * b * b) - 1)
  refine mul_le_mul_of_nonneg_left (key _ _ ?_) (abs_nonneg _)
  --> ⊢ |qf n u v - qf n x y| ≤ |qx n x y| * a + |qy n x y| * b + |qa n| * a * a + |qb n| * a * b + |qc n| * b * b
  rw [show qf n u v - qf n x y = qx n x y * (u - x) + qy n x y * (v - y) + qa n * (u - x) * (u - x) +
    qb n * (u - x) * (v - y) + qc n * (v - y) * (v - y) by simp only [qf, qx, qy]; /-> ⊢ qa n * (u - cx n) ^ 2 + qb n * (u - cx n) * (v - cy n) + qc n * (v - cy n) ^ 2 - (qa n * (x - cx n) ^ 2 + qb n * (x - cx n) * (y - cy n) + qc n * (y - cy n) ^ 2) = (2 * qa n * (x - cx n) + qb n * (y - cy n)) * (u - x) + (qb n * (x - cx n) + 2 * qc n * (y - cy n)) * (v - y) + qa n * (u - x) * (u - x) + qb n * (u - x) * (v - y) + qc n * (v - y) * (v - y) -/ ring]
  --> ⊢ |qx n x y * (u - x) + qy n x y * (v - y) + qa n * (u - x) * (u - x) + qb n * (u - x) * (v - y) + qc n * (v - y) * (v - y)| ≤ …
  grw [abs_add_three, abs_add_three]; simp only [abs_mul]; /-> ⊢ |qx n x y| * |u - x| + |qy n x y| * |v - y| + |qa n| * |u - x| * |u - x| + |qb n| * |u - x| * |v - y| + |qc n| * |v - y| * |v - y| ≤ … -/ gcongr

lemma near_qx (n : ℕ) : |qx n u v - qx n x y| ≤ rqx n a b := by
  rw [show qx n u v - qx n x y = 2 * qa n * (u - x) + qb n * (v - y) by simp only [qx]; ring, rqx]
  --> ⊢ |2 * qa n * (u - x) + qb n * (v - y)| ≤ |2 * qa n| * a + |qb n| * b
  grw [abs_add_le, abs_mul, abs_mul (qb n), hu, hv]

lemma near_qy (n : ℕ) : |qy n u v - qy n x y| ≤ rqy n a b := by
  rw [show qy n u v - qy n x y = qb n * (u - x) + 2 * qc n * (v - y) by simp only [qy]; ring, rqy]
  --> ⊢ |qb n * (u - x) + 2 * qc n * (v - y)| ≤ |qb n| * a + |2 * qc n| * b
  grw [abs_add_le, abs_mul, abs_mul (2 * qc n), hu, hv]

lemma near_Ux : |Ux u v - Ux x y| ≤ rUx x y a b := near_sum fun n => near_mul (near_ex hu hv n) (near_qx hu hv n)
lemma near_Uy : |Uy u v - Uy x y| ≤ rUy x y a b := near_sum fun n => near_mul (near_ex hu hv n) (near_qy hu hv n)

lemma near_Uxx : |Uxx u v - Uxx x y| ≤ rUxx x y a b := near_sum fun n => near_mul (near_ex hu hv n) (by
  --> ⊢ |qx n u v ^ 2 + 2 * qa n - (qx n x y ^ 2 + 2 * qa n)| ≤ rmul (qx n x y) (rqx n a b) (qx n x y) (rqx n a b)
  simpa [sq] using near_mul (near_qx hu hv n) (near_qx hu hv n))
lemma near_Uyy : |Uyy u v - Uyy x y| ≤ rUyy x y a b := near_sum fun n => near_mul (near_ex hu hv n) (by
  --> ⊢ |qy n u v ^ 2 + 2 * qc n - (qy n x y ^ 2 + 2 * qc n)| ≤ rmul (qy n x y) (rqy n a b) (qy n x y) (rqy n a b)
  simpa [sq] using near_mul (near_qy hu hv n) (near_qy hu hv n))

lemma near_U : |U u v - U x y| ≤ rU x y a b := by
  have mv : ∀ {g g' : ℝ → ℝ} {x u a m r : ℝ}, (∀ t, HasDerivAt g (g' t) t) → |u - x| ≤ a →
      (∀ t, |t - x| ≤ a → |g' t - m| ≤ r) → |g u - g x| ≤ (|m| + r) * a := by
    intro g g' x u a m r hg hu hb
    --> hu✝ : |u✝ - x✝| ≤ a✝;  g g' : ℝ → ℝ;  m r : ℝ;  hg : ∀ (t : ℝ), HasDerivAt g (g' t) t
    --> hb : ∀ (t : ℝ), |t - x| ≤ a → |g' t - m| ≤ r
    have r0 := (abs_nonneg _).trans (hb u hu)
    --> r0 : 0 ≤ r
    have := (convex_closedBall x a).norm_image_sub_le_of_norm_hasDerivWithin_le (C := |m| + r) (y := u)
      (fun t _ => (hg t).hasDerivWithinAt) (fun t ht => by
        --> t : ℝ;  ht : t ∈ Metric.closedBall x a  ⊢ ‖g' t‖ ≤ |m| + r
        rw [Real.norm_eq_abs]; /-> ⊢ |g' t| ≤ |m| + r -/ linarith [hb t ht, abs_sub_abs_le_abs_sub (g' t) m])
      (Metric.mem_closedBall_self ((abs_nonneg _).trans hu)) hu
    --> this : ‖g u - g x‖ ≤ (|m| + r) * ‖u - x‖
    grw [← hu]; /-> ⊢ |g u - g x| ≤ (|m| + r) * |u - x| -/ exact this
  grw [abs_sub_le _ (U x v), mv (U_dx · v) hu fun t ht => near_Ux ht hv,
    mv (U_dy x) hv fun t ht => near_Uy (x := x) (a := a) (by simpa using (abs_nonneg _).trans hu) ht, rU]

lemma Wlow_le : Wlow x y a b ≤ W u v := by
  have key : ∀ {t m r : ℝ}, |t - m| ≤ r → max (|m| - r) 0 ^ 2 ≤ t ^ 2 := fun {t m r} h => by
    --> t m r : ℝ;  h : |t - m| ≤ r  ⊢ max (|m| - r) 0 ^ 2 ≤ t ^ 2
    rw [← sq_abs t]
    --> ⊢ max (|m| - r) 0 ^ 2 ≤ |t| ^ 2
    refine pow_le_pow_left₀ (le_max_right _ _) (max_le ?_ (abs_nonneg _)) 2
    --> ⊢ |m| - r ≤ |t|
    linarith [abs_sub_abs_le_abs_sub m t, abs_sub_comm m t]
  unfold Wlow W
  --> ⊢ max (|Ux x y| - rUx x y a b) 0 ^ 2 + max (|Uy x y| - rUy x y a b) 0 ^ 2 - (Uxx x y + rUxx x y a b) - (Uyy x y + rUyy x y a b) ≤ Ux u v ^ 2 + Uy u v ^ 2 - Uxx u v - Uyy u v
  linarith [key (near_Ux hu hv), key (near_Uy hu hv), (abs_le.1 (near_Uxx hu hv)).2, (abs_le.1 (near_Uyy hu hv)).2]

lemma le_heavy (h0 : 0 ≤ theta) (out : ∀ x y, 4 / 7 * reach ^ 2 ≤ qf 0 x y → beta ≤ theta * W x y) :
    (beta - theta * W u v) * rho (u, v) ^ 2 ≤ heavy x y a b := by
  unfold heavy rho
  --> ⊢ (beta - theta * W u v) * Real.exp (-U (u, v).1 (u, v).2) ^ 2 ≤ if 4 / 7 * reach ^ 2 ≤ qf 0 x y - |qx 0 x y| * a - |qy 0 x y| * b then 0 else max (beta - theta * Wlow x y a b) 0 * Real.exp (-U x y + rU x y a b) ^ 2
  split_ifs with h
  --> h : 4 / 7 * reach ^ 2 ≤ qf 0 x y - |qx 0 x y| * a - |qy 0 x y| * b
  --> ⊢ (beta - theta * W u v) * Real.exp (-U (u, v).1 (u, v).2) ^ 2 ≤ 0
  · refine mul_nonpos_of_nonpos_of_nonneg (sub_nonpos.2 (out _ _ (h.trans ?_))) (sq_nonneg _)
    --> ⊢ qf 0 x y - |qx 0 x y| * a - |qy 0 x y| * b ≤ qf 0 u v
    grw [← hu, ← hv, ← abs_mul, ← abs_mul, ← neg_le_abs (qx 0 x y * _), ← neg_le_abs (qy 0 x y * _), qf_wall, qf_wall, qx_wall, qy_wall]
    --> ⊢ 0.7 * x ^ 2 + 0.6 * x * y + 0.7 * y ^ 2 - -((1.4 * x + 0.6 * y) * (u - x)) - -((0.6 * x + 1.4 * y) * (v - y)) ≤ 0.7 * u ^ 2 + 0.6 * u * v + 0.7 * v ^ 2
    linarith [sq_nonneg (u - x), sq_nonneg (v - y), sq_nonneg (u - x + (v - y))]
  --> h : ¬4 / 7 * reach ^ 2 ≤ qf 0 x y - |qx 0 x y| * a - |qy 0 x y| * b
  --> ⊢ (beta - theta * W u v) * Real.exp (-U (u, v).1 (u, v).2) ^ 2 ≤ max (beta - theta * Wlow x y a b) 0 * Real.exp (-U x y + rU x y a b) ^ 2
  gcongr
  --> ⊢ beta - theta * W u v ≤ max (beta - theta * Wlow x y a b) 0
  · grw [← Wlow_le hu hv]; /-> ⊢ beta - theta * Wlow x y a b ≤ max (beta - theta * Wlow x y a b) 0 -/ exact le_max_left _ _
  --> ⊢ -U (u, v).1 (u, v).2 ≤ -U x y + rU x y a b
  · linarith [(abs_le.1 (near_U hu hv)).1]

lemma light_le (h1 : theta ≤ 1) : light x y a b ≤ (1 - theta) * rho (u, v) ^ 2 := by
  unfold light rho
  --> ⊢ (1 - theta) * Real.exp (-U x y - rU x y a b) ^ 2 ≤ (1 - theta) * Real.exp (-U (u, v).1 (u, v).2) ^ 2
  have : 0 ≤ 1 - theta := by linarith
  gcongr _ * Real.exp ?_ ^ 2
  --> ⊢ -U x y - rU x y a b ≤ -U (u, v).1 (u, v).2
  linarith [(abs_le.1 (near_U hu hv)).2]
end

/-- Bounds for one well and its derivatives. -/
lemma well_bounds {q g : ℝ} (h : g ^ 2 ≤ 48 * -q) : Real.exp q * |g| ≤ 5 ∧ Real.exp q * (g ^ 2 + 48) ≤ 48 := by
  have e : Real.exp q * (-q + 1) ≤ 1 := by grw [Real.add_one_le_exp, ← Real.exp_add]; /-> ⊢ Real.exp (q + -q) ≤ 1 -/ simp
  have p := Real.exp_pos q
  --> p : 0 < Real.exp q
  have : |g| ≤ 5 * (-q + 1) := by nlinarith [sq_abs g, sq_nonneg (|g| - 5)]
  constructor
  --> ⊢ Real.exp q * |g| ≤ 5
  · grw [this]; /-> ⊢ Real.exp q * (5 * (-q + 1)) ≤ 5 -/ linarith
  --> ⊢ Real.exp q * (g ^ 2 + 48) ≤ 48
  · grw [h]; /-> ⊢ Real.exp q * (48 * -q + 48) ≤ 48 -/ linarith

lemma coef_le (n : ℕ) : |qa n| ≤ 10 ∧ |qb n| ≤ 20 ∧ |qc n| ≤ 10 := by
  unfold qa qb qc; /-> ⊢ |if n = 0 then 0.7 else if n = 3 then -6.5 else -1| ≤ 10 ∧ |if n = 0 then 0.6 else if n = 3 then 11 else 0| ≤ 20 ∧ |if n = 0 then 0.7 else if n = 3 then -6.5 else -10| ≤ 10 -/ split_ifs <;> norm_num [abs_le]

lemma wells_nonneg : 0 ≤ wells := by unfold wells; /-> ⊢ 0 ≤ |amp 1| + |amp 2| + |amp 3| -/ positivity

lemma wells_sum {E : Type} [NormedAddCommGroup E] {f : ℕ → E} {c : ℝ} (h : ∀ n, n ≠ 0 → ‖f n‖ ≤ |amp n| * c) :
    ‖f 1 + f 2 + f 3‖ ≤ wells * c := by
  grw [norm_add₃_le, h 1 (by simp), h 2 (by simp), h 3 (by simp), wells]; /-> ⊢ |amp 1| * c + |amp 2| * c + |amp 3| * c ≤ (|amp 1| + |amp 2| + |amp 3|) * c -/ linarith

lemma qf_far {x y : ℝ} (h : reach ^ 2 ≤ x ^ 2 ∨ reach ^ 2 ≤ y ^ 2) : 4 / 7 * reach ^ 2 ≤ qf 0 x y := by
  rw [qf_wall]; rcases h with h | h
  --> h : reach ^ 2 ≤ x ^ 2  ⊢ 4 / 7 * reach ^ 2 ≤ 0.7 * x ^ 2 + 0.6 * x * y + 0.7 * y ^ 2
  · linarith [sq_nonneg (3 * x + 7 * y)]
  --> h : reach ^ 2 ≤ y ^ 2  ⊢ 4 / 7 * reach ^ 2 ≤ 0.7 * x ^ 2 + 0.6 * x * y + 0.7 * y ^ 2
  · linarith [sq_nonneg (7 * x + 3 * y)]

lemma W_far (hR : 2 ≤ reach) (hw : 5 ≤ wall) {x y : ℝ} (hq : 4 / 7 * reach ^ 2 ≤ qf 0 x y) :
    wall * (wall - 5) - 50 * wells ^ 2 - 96 * wells ≤ W x y := by
  have hz : wall ≤ ex 0 x y := by have := amp_pos; unfold wall ex; /-> this : 0 < amp 0  ⊢ amp 0 * Real.exp (4 / 7 * reach ^ 2) ≤ amp 0 * Real.exp (qf 0 x y) -/ gcongr
  have hg : 2 ≤ qx 0 x y ^ 2 + qy 0 x y ^ 2 := by
    rw [qf_wall] at hq; rw [qx_wall, qy_wall]; /-> hq : 4 / 7 * reach ^ 2 ≤ 0.7 * x ^ 2 + 0.6 * x * y + 0.7 * y ^ 2  ⊢ 2 ≤ (1.4 * x + 0.6 * y) ^ 2 + (0.6 * x + 1.4 * y) ^ 2 -/ nlinarith [sq_nonneg (x + y)]
  have one : ∀ g c : ℕ → ℝ, (∀ n, n ≠ 0 → g n ^ 2 ≤ 48 * -qf n x y) → (∀ n, |c n| ≤ 10) → c 0 = 0.7 →
      g 0 ^ 2 * (ex 0 x y ^ 2 / 2 - ex 0 x y) - 1.4 * ex 0 x y - 25 * wells ^ 2 - 48 * wells ≤
      (∑ n ∈ range 4, ex n x y * g n) ^ 2 - ∑ n ∈ range 4, ex n x y * (g n ^ 2 + 2 * c n) := by
    intro g c h1 h2 h3
    --> g c : ℕ → ℝ;  h1 : ∀ (n : ℕ), n ≠ 0 → g n ^ 2 ≤ 48 * -qf n x y;  h2 : ∀ (n : ℕ), |c n| ≤ 10
    --> h3 : c 0 = 0.7
    have A := wells_sum (f := fun n => ex n x y * g n) (c := 5) fun n hn => by
      --> n : ℕ;  hn : n ≠ 0  ⊢ ‖ex n x y * g n‖ ≤ |amp n| * 5
      simp only [Real.norm_eq_abs, ex, abs_mul, Real.abs_exp]; /-> ⊢ |amp n| * Real.exp (qf n x y) * |g n| ≤ |amp n| * 5 -/ grw [mul_assoc, (well_bounds (h1 n hn)).1]
    --> A : ‖ex 1 x y * g 1 + ex 2 x y * g 2 + ex 3 x y * g 3‖ ≤ wells * 5
    have B := wells_sum (f := fun n => ex n x y * (g n ^ 2 + 2 * c n)) (c := 48) fun n hn => by
      --> n : ℕ;  hn : n ≠ 0  ⊢ ‖ex n x y * (g n ^ 2 + 2 * c n)‖ ≤ |amp n| * 48
      simp only [Real.norm_eq_abs, ex, abs_mul, Real.abs_exp]
      --> ⊢ |amp n| * Real.exp (qf n x y) * |g n ^ 2 + 2 * c n| ≤ |amp n| * 48
      have : |g n ^ 2 + 2 * c n| ≤ g n ^ 2 + 48 := by
        have := abs_le.1 (h2 n); rw [abs_le]; /-> this : -10 ≤ c n ∧ c n ≤ 10  ⊢ -(g n ^ 2 + 48) ≤ g n ^ 2 + 2 * c n ∧ g n ^ 2 + 2 * c n ≤ g n ^ 2 + 48 -/ constructor <;> linarith [sq_nonneg (g n)]
      grw [mul_assoc, this, (well_bounds (h1 n hn)).2]
    --> B : ‖ex 1 x y * (g 1 ^ 2 + 2 * c 1) + ex 2 x y * (g 2 ^ 2 + 2 * c 2) + ex 3 x y * (g 3 ^ 2 + 2 * c 3)‖ ≤ wells * 48
    rw [sum4, sum4, h3]
    --> ⊢ … ≤ (ex 0 x y * g 0 + (ex 1 x y * g 1 + ex 2 x y * g 2 + ex 3 x y * g 3)) ^ 2 - (ex 0 x y * (g 0 ^ 2 + 2 * 0.7) + (ex 1 x y * (g 1 ^ 2 + 2 * c 1) + ex 2 x y * (g 2 ^ 2 + 2 * c 2) + ex 3 x y * (g 3 ^ 2 + 2 * c 3)))
    have A2 := pow_le_pow_left₀ (norm_nonneg _) A 2
    --> A2 : ‖ex 1 x y * g 1 + ex 2 x y * g 2 + ex 3 x y * g 3‖ ^ 2 ≤ (wells * 5) ^ 2
    rw [Real.norm_eq_abs, sq_abs] at A2
    --> A2 : (ex 1 x y * g 1 + ex 2 x y * g 2 + ex 3 x y * g 3) ^ 2 ≤ (wells * 5) ^ 2
    linarith [(abs_le.1 B).2, sq_nonneg (ex 0 x y * g 0 + 2 * (ex 1 x y * g 1 + ex 2 x y * g 2 + ex 3 x y * g 3))]
  have X := one (qx · x y) qa (fun n hn => by linarith [qf_well hn x y, sq_nonneg (qy n x y)]) (fun n => (coef_le n).1) (by simp [qa])
  --> X : qx 0 x y ^ 2 * (ex 0 x y ^ 2 / 2 - ex 0 x y) - 1.4 * ex 0 x y - 25 * wells ^ 2 - 48 * wells ≤ (∑ n ∈ range 4, ex n x y * qx n x y) ^ 2 - ∑ n ∈ range 4, ex n x y * (qx n x y ^ 2 + 2 * qa n)
  have Y := one (qy · x y) qc (fun n hn => by linarith [qf_well hn x y, sq_nonneg (qx n x y)]) (fun n => (coef_le n).2.2) (by simp [qc])
  --> Y : qy 0 x y ^ 2 * (ex 0 x y ^ 2 / 2 - ex 0 x y) - 1.4 * ex 0 x y - 25 * wells ^ 2 - 48 * wells ≤ (∑ n ∈ range 4, ex n x y * qy n x y) ^ 2 - ∑ n ∈ range 4, ex n x y * (qy n x y ^ 2 + 2 * qc n)
  unfold W Ux Uy Uxx Uyy
  --> ⊢ … ≤ (∑ n ∈ range 4, ex n x y * qx n x y) ^ 2 + (∑ n ∈ range 4, ex n x y * qy n x y) ^ 2 - ∑ n ∈ range 4, ex n x y * (qx n x y ^ 2 + 2 * qa n) - ∑ n ∈ range 4, ex n x y * (qy n x y ^ 2 + 2 * qc n)
  have p : 0 ≤ ex 0 x y ^ 2 / 2 - ex 0 x y := by nlinarith
  linarith [mul_le_mul_of_nonneg_right hg p, mul_nonneg (sub_nonneg.2 hz) (show 0 ≤ ex 0 x y + wall - 5 by linarith)]

end Gap
end

/-! The finite volume bound, and the link to `Claim`. -/
noncomputable section
namespace Gap
open Finset
open Numerics (U wells beta theta reach wall nx ny gx gy hx hy mass stiff heavy light linkx linky kfar knear km ldl negative temp)

def cell (F : P → ℝ) (i j : ℕ) : ℝ := ∫ p in Set.Icc (gx i) (gx (i + 1)) ×ˢ Set.Icc (gy j) (gy (j + 1)), F p

lemma on_box {F : P → ℝ} (hF : Continuous F) (a b c d : ℝ) : IntegrableOn F (Set.Icc a b ×ˢ Set.Icc c d) :=
  hF.continuousOn.integrableOn_compact (isCompact_Icc.prod isCompact_Icc)

def mean (i j : ℕ) : Hs →ₗ[ℝ] ℝ where
  toFun f := cell f.1 i j / (hx i * hy j)
  map_add' f g := by
    --> ⊢ cell (↑(f + g)) i j / (hx i * hy j) = cell (↑f) i j / (hx i * hy j) + cell (↑g) i j / (hx i * hy j)
    simp only [cell, ← add_div, ← integral_add (on_box (sm f).continuous _ _ _ _) (on_box (sm g).continuous _ _ _ _)]; /-> ⊢ (∫ (p : ℝ × ℝ) in Set.Icc (gx i) (gx (i + 1)) ×ˢ Set.Icc (gy j) (gy (j + 1)), ↑(f + g) p) / (hx i * hy j) = (∫ (a : P) in Set.Icc (gx i) (gx (i + 1)) ×ˢ Set.Icc (gy j) (gy (j + 1)), ↑f a + ↑g a) / (hx i * hy j) -/ rfl
  map_smul' c f := by simp [cell, integral_const_mul, mul_div_assoc]

lemma cell_sum {F : P → ℝ} (hF : Continuous F) (px : ∀ i < nx, 0 < hx i) (py : ∀ j < ny, 0 < hy j)
    (ox : gx 0 ≤ gx nx) (oy : gy 0 ≤ gy ny) :
    ∫ p in Set.Icc (gx 0) (gx nx) ×ˢ Set.Icc (gy 0) (gy ny), F p = ∑ i ∈ range nx, ∑ j ∈ range ny, cell F i j := by
  rw [box_eq hF ox oy, ← intervalIntegral.sum_integral_adjacent_intervals fun _ _ => by intg]
  --> ⊢ ∑ k ∈ range nx, ∫ (x : ℝ) in gx k..gx (k + 1), ∫ (y : ℝ) in gy 0..gy ny, F (x, y) = …
  refine sum_congr rfl fun i hi => ?_
  --> i : ℕ;  hi : i ∈ range nx
  --> ⊢ ∫ (x : ℝ) in gx i..gx (i + 1), ∫ (y : ℝ) in gy 0..gy ny, F (x, y) = ∑ j ∈ range ny, cell F i j
  unfold cell
  --> ⊢ … = ∑ j ∈ range ny, ∫ (p : ℝ × ℝ) in Set.Icc (gx i) (gx (i + 1)) ×ˢ Set.Icc (gy j) (gy (j + 1)), F p
  rw [sum_congr rfl fun j hj => box_eq hF (sub_pos.1 (px i (mem_range.1 hi))).le (sub_pos.1 (py j (mem_range.1 hj))).le,
    ← intervalIntegral.integral_finsetSum fun _ _ => by intg]
  --> ⊢ … = ∫ (x : ℝ) in gx i..gx (i + 1), ∑ i ∈ range ny, ∫ (y : ℝ) in gy i..gy (i + 1), F (x, y)
  congr 1; ext x
  --> x : ℝ  ⊢ ∫ (y : ℝ) in gy 0..gy ny, F (x, y) = ∑ i ∈ range ny, ∫ (y : ℝ) in gy i..gy (i + 1), F (x, y)
  rw [intervalIntegral.sum_integral_adjacent_intervals fun _ _ => by intg]

lemma cell_bound {f : P → ℝ} (s : Sm f) {i j : ℕ} (px : 0 < hx i) (py : 0 < hy j) (t0 : 0 < theta) (t1 : theta < 1)
    (out : ∀ x y, 4 / 7 * reach ^ 2 ≤ Numerics.qf 0 x y → beta ≤ theta * W x y) :
    cell (fun p => (beta - theta * W p.1 p.2) * rho p ^ 2 * f p ^ 2 - (1 - theta) * dens f f p) i j ≤
      mass i j * hx i * hy j * (cell f i j / (hx i * hy j)) ^ 2 - stiff i j * cell (fun p => pd (1, 0) f p ^ 2) i j
        - stiff i j * cell (fun p => pd (0, 1) f p ^ 2) i j := by
  have c := s.continuous
  --> c : Continuous f
  have d1 := (s.pd (1, 0)).continuous
  --> d1 : Continuous (pd (1, 0) f)
  have d2 := (s.pd (0, 1)).continuous
  --> d2 : Continuous (pd (0, 1) f)
  have c0 : Continuous fun p => f p ^ 2 := by fun_prop
  have c1 : Continuous fun p => pd (1, 0) f p ^ 2 := by fun_prop
  have c2 : Continuous fun p => pd (0, 1) f p ^ 2 := by fun_prop
  have cW := W_cont
  --> cW : Continuous fun p => W p.1 p.2
  have ox := sub_pos.1 px
  --> ox : gx i < gx (i + 1)
  have oy := sub_pos.1 py
  --> oy : gy j < gy (j + 1)
  set l := light (gx i + hx i / 2) (gy j + hy j / 2) (hx i / 2) (hy j / 2) with hl
  have A : cell (fun p => (beta - theta * W p.1 p.2) * rho p ^ 2 * f p ^ 2 - (1 - theta) * dens f f p) i j ≤
      mass i j * cell (fun p => f p ^ 2) i j - l * (cell (fun p => pd (1, 0) f p ^ 2) i j + cell (fun p => pd (0, 1) f p ^ 2) i j) := by
    unfold cell dens
    rw [← integral_add (on_box c1 _ _ _ _) (on_box c2 _ _ _ _), ← integral_const_mul, ← integral_const_mul,
      ← integral_sub (on_box (by fun_prop) _ _ _ _) (on_box (by fun_prop) _ _ _ _)]
    --> ⊢ ∫ (p : ℝ × ℝ) in Set.Icc (gx i) (gx (i + 1)) ×ˢ Set.Icc (gy j) (gy (j + 1)), (fun p => … - (1 - theta) * (pd (1, 0) f p * rho p * (pd (1, 0) f p * rho p) + pd (0, 1) f p * rho p * (pd (0, 1) f p * rho p))) p ≤ ∫ (a : P) in Set.Icc (gx i) (gx (i + 1)) ×ˢ Set.Icc (gy j) (gy (j + 1)), mass i j * f a ^ 2 - l * (pd (1, 0) f a ^ 2 + pd (0, 1) f a ^ 2)
    refine setIntegral_mono_on (on_box (by fun_prop) _ _ _ _) (on_box (by fun_prop) _ _ _ _)
      (measurableSet_Icc.prod measurableSet_Icc) ?_
    --> ⊢ ∀ x ∈ …, (beta - theta * W x.1 x.2) * rho x ^ 2 * f x ^ 2 - (1 - theta) * (pd (1, 0) f x * rho x * (pd (1, 0) f x * rho x) + pd (0, 1) f x * rho x * (pd (0, 1) f x * rho x)) ≤ mass i j * f x ^ 2 - l * (pd (1, 0) f x ^ 2 + pd (0, 1) f x ^ 2)
    rintro ⟨u, v⟩ ⟨⟨u1, u2⟩, v1, v2⟩
    --> u v : ℝ;  u1 : gx i ≤ (u, v).1;  u2 : (u, v).1 ≤ gx (i + 1);  v1 : gy j ≤ (u, v).2
    --> v2 : (u, v).2 ≤ gy (j + 1)
    --> ⊢ (beta - theta * W (u, v).1 (u, v).2) * rho (u, v) ^ 2 * f (u, v) ^ 2 - (1 - theta) * (pd (1, 0) f (u, v) * rho (u, v) * (pd (1, 0) f (u, v) * rho (u, v)) + pd (0, 1) f (u, v) * rho (u, v) * (pd (0, 1) f (u, v) * rho (u, v))) ≤ mass i j * f (u, v) ^ 2 - l * (pd (1, 0) f (u, v) ^ 2 + pd (0, 1) f (u, v) ^ 2)
    have hu : |u - (gx i + hx i / 2)| ≤ hx i / 2 := by rw [abs_le, hx]; /-> ⊢ -((gx (i + 1) - gx i) / 2) ≤ u - (gx i + (gx (i + 1) - gx i) / 2) ∧ u - (gx i + (gx (i + 1) - gx i) / 2) ≤ (gx (i + 1) - gx i) / 2 -/ constructor <;> linarith
    have hv : |v - (gy j + hy j / 2)| ≤ hy j / 2 := by rw [abs_le, hy]; /-> ⊢ -((gy (j + 1) - gy j) / 2) ≤ v - (gy j + (gy (j + 1) - gy j) / 2) ∧ v - (gy j + (gy (j + 1) - gy j) / 2) ≤ (gy (j + 1) - gy j) / 2 -/ constructor <;> linarith
    grw [hl, light_le hu hv t1.le, mass, ← le_heavy hu hv t0.le out]
    --> ⊢ … ≤ (beta - theta * W u v) * rho (u, v) ^ 2 * f (u, v) ^ 2 - (1 - theta) * rho (u, v) ^ 2 * …
    linarith
  have B := poincare s ox oy
  rw [box_swap c1 ox.le oy.le, ← box_eq c ox.le oy.le, ← box_eq c0 ox.le oy.le, ← box_eq c1 ox.le oy.le,
    ← box_eq c2 ox.le oy.le] at B
  change cell _ i j ≤ cell _ i j ^ 2 / (hx i * hy j) + hx i ^ 2 * cell _ i j + hy j ^ 2 * cell _ i j at B
  --> B : cell (fun p => f p ^ 2) i j ≤ cell f i j ^ 2 / (hx i * hy j) + hx i ^ 2 * cell (fun p => pd (1, 0) f p ^ 2) i j + hy j ^ 2 * cell (fun p => pd (0, 1) f p ^ 2) i j
  have m0 : 0 ≤ mass i j := by unfold mass heavy; split_ifs <;> positivity
  have X : 0 ≤ cell (fun p => pd (1, 0) f p ^ 2) i j := integral_nonneg fun _ => sq_nonneg _
  have Y : 0 ≤ cell (fun p => pd (0, 1) f p ^ 2) i j := integral_nonneg fun _ => sq_nonneg _
  grw [A, B, stiff, ← hl, show mass i j * hx i * hy j * (cell f i j / (hx i * hy j)) ^ 2 = mass i j * (cell f i j ^ 2 / (hx i * hy j)) by field_simp]
  --> ⊢ mass i j * (cell f i j ^ 2 / (hx i * hy j) + hx i ^ 2 * … + hy j ^ 2 * …) - l * (cell (fun p => pd (1, 0) f p ^ 2) i j + cell (fun p => pd (0, 1) f p ^ 2) i j) ≤ mass i j * (cell f i j ^ 2 / (hx i * hy j)) - (l - mass i j * (hx i ^ 2 + hy j ^ 2)) * cell (fun p => pd (1, 0) f p ^ 2) i j - (l - mass i j * (hx i ^ 2 + hy j ^ 2)) * cell (fun p => pd (0, 1) f p ^ 2) i j
  linarith [mul_nonneg (mul_nonneg m0 X) (sq_nonneg (hy j)), mul_nonneg (mul_nonneg m0 Y) (sq_nonneg (hx i))]

structure Mesh : Prop where
  b0 : 0 < beta
  t0 : 0 < theta
  t1 : theta < 1
  R2 : 2 ≤ reach
  w5 : 5 ≤ wall
  far : beta ≤ theta * (wall * (wall - 5) - 50 * wells ^ 2 - 96 * wells)
  box : gx 0 ≤ -reach ∧ reach ≤ gx nx ∧ gy 0 ≤ -reach ∧ reach ≤ gy ny
  px : ∀ i < nx, 0 < hx i
  py : ∀ j < ny, 0 < hy j
  ps : ∀ i < nx, ∀ j < ny, 0 < stiff i j
  nx0 : 0 < nx
  piv : ∀ n < ny * nx, ldl n 0 ≠ 0

lemma Mesh.graph (m : Mesh) (f : Hs) :
    ∑ i ∈ range nx, ∑ j ∈ range ny, (linkx i j * (mean i j f - mean (i + 1) j f) ^ 2 +
      linky i j * (mean i j f - mean i (j + 1) f) ^ 2 - mass i j * hx i * hy j * mean i j f ^ 2) ≤ EE f f - beta * NN f f := by
  obtain ⟨b0, t0, t1, R2, w5, far, ⟨x0, x1, y0, y1⟩, px, py, ps, -, -⟩ := m
  --> b0 : 0 < beta;  t0 : 0 < theta;  t1 : theta < 1;  R2 : 2 ≤ reach;  w5 : 5 ≤ wall
  --> far : beta ≤ theta * (wall * (wall - 5) - 50 * wells ^ 2 - 96 * wells);  px : ∀ i < nx, 0 < hx i
  --> py : ∀ j < ny, 0 < hy j;  ps : ∀ i < nx, ∀ j < ny, 0 < stiff i j;  x0 : gx 0 ≤ -reach
  --> x1 : reach ≤ gx nx;  y0 : gy 0 ≤ -reach;  y1 : reach ≤ gy ny
  have s := sm f
  --> s : Sm ↑f
  have c := s.continuous
  --> c : Continuous ↑f
  have d1 := (s.pd (1, 0)).continuous
  --> d1 : Continuous (pd (1, 0) ↑f)
  have d2 := (s.pd (0, 1)).continuous
  --> d2 : Continuous (pd (0, 1) ↑f)
  have c1 : Continuous fun p => pd (1, 0) f.1 p ^ 2 := by fun_prop
  have c2 : Continuous fun p => pd (0, 1) f.1 p ^ 2 := by fun_prop
  have cW := W_cont
  --> cW : Continuous fun p => W p.1 p.2
  have cd : Continuous (dens f.1 f.1) := by unfold dens; /-> ⊢ Continuous fun p => pd (1, 0) (↑f) p * rho p * (pd (1, 0) (↑f) p * rho p) + pd (0, 1) (↑f) p * rho p * (pd (0, 1) (↑f) p * rho p) -/ fun_prop
  have out := fun x y h => far.trans (mul_le_mul_of_nonneg_left (W_far R2 w5 (x := x) (y := y) h) t0.le)
  --> out : ∀ (x y : ℝ), 4 / 7 * reach ^ 2 ≤ Numerics.qf 0 x y → beta ≤ theta * W x y
  have L := lyapunov (β := beta) t0.le (K := Set.Icc (gx 0) (gx nx) ×ˢ Set.Icc (gy 0) (gy ny))
    (isCompact_Icc.prod isCompact_Icc) (fun p hp => out _ _ (qf_far (by
      --> p : P;  hp : p ∉ Set.Icc (gx 0) (gx nx) ×ˢ Set.Icc (gy 0) (gy ny)
      --> ⊢ reach ^ 2 ≤ p.1 ^ 2 ∨ reach ^ 2 ≤ p.2 ^ 2
      contrapose! hp
      --> hp : p.1 ^ 2 < reach ^ 2 ∧ p.2 ^ 2 < reach ^ 2
      --> ⊢ p ∈ Set.Icc (gx 0) (gx nx) ×ˢ Set.Icc (gy 0) (gy ny)
      have a := abs_lt.1 (abs_lt_of_sq_lt_sq hp.1 (by linarith))
      --> a : -reach < p.1 ∧ p.1 < reach
      have b := abs_lt.1 (abs_lt_of_sq_lt_sq hp.2 (by linarith))
      --> b : -reach < p.2 ∧ p.2 < reach
      exact ⟨⟨by linarith, by linarith⟩, by linarith, by linarith⟩))) f
  --> L : beta * (NN f) f ≤ theta * (EE f) f + ∫ (p : P) in Set.Icc (gx 0) (gx nx) ×ˢ Set.Icc (gy 0) (gy ny), (beta - theta * W p.1 p.2) * rho p ^ 2 * ↑f p ^ 2
  have E : ∫ p in Set.Icc (gx 0) (gx nx) ×ˢ Set.Icc (gy 0) (gy ny), dens f.1 f.1 p ≤ EE f f := by
    rw [EE_eq]
    --> ⊢ … ≤ ∫ (p : P), dens (↑f) (↑f) p
    exact setIntegral_le_integral (EE_int f f) (.of_forall fun p => add_nonneg (mul_self_nonneg _) (mul_self_nonneg _))
  have C := sum_le_sum (s := range nx) fun i hi => sum_le_sum (s := range ny) fun j hj =>
    cell_bound s (px i (mem_range.1 hi)) (py j (mem_range.1 hj)) t0 t1 out
  --> C : ∑ i ∈ range nx, ∑ i_1 ∈ range ny, cell (fun p => (beta - theta * W p.1 p.2) * rho p ^ 2 * ↑f p ^ 2 - (1 - theta) * dens (↑f) (↑f) p) i i_1 ≤ ∑ i ∈ range nx, ∑ i_1 ∈ range ny, (mass i i_1 * hx i * hy i_1 * (cell (↑f) i i_1 / (hx i * hy i_1)) ^ 2 - stiff i i_1 * cell (fun p => pd (1, 0) (↑f) p ^ 2) i i_1 - stiff i i_1 * cell (fun p => pd (0, 1) (↑f) p ^ 2) i i_1)
  rw [← cell_sum (by fun_prop) px py (by linarith) (by linarith),
    integral_sub (on_box (by fun_prop) _ _ _ _) (on_box (by fun_prop) _ _ _ _), integral_const_mul] at C
  --> C : (∫ (a : P) in Set.Icc (gx 0) (gx nx) ×ˢ Set.Icc (gy 0) (gy ny), (beta - theta * W a.1 a.2) * rho a ^ 2 * ↑f a ^ 2) - (1 - theta) * ∫ (a : P) in Set.Icc (gx 0) (gx nx) ×ˢ Set.Icc (gy 0) (gy ny), dens (↑f) (↑f) a ≤ …
  have X : ∑ i ∈ range nx, ∑ j ∈ range ny, linkx i j * (mean i j f - mean (i + 1) j f) ^ 2 ≤
      ∑ i ∈ range nx, ∑ j ∈ range ny, stiff i j * cell (fun p => pd (1, 0) f.1 p ^ 2) i j := by
    rw [sum_comm, sum_comm (s := range nx)]
    --> ⊢ ∑ y ∈ range ny, ∑ x ∈ range nx, linkx x y * ((mean x y) f - (mean (x + 1) y) f) ^ 2 ≤ ∑ y ∈ range ny, ∑ x ∈ range nx, stiff x y * cell (fun p => pd (1, 0) (↑f) p ^ 2) x y
    refine sum_le_sum fun j hj => ?_
    --> j : ℕ;  hj : j ∈ range ny
    --> ⊢ ∑ x ∈ range nx, linkx x j * ((mean x j) f - (mean (x + 1) j) f) ^ 2 ≤ ∑ x ∈ range nx, stiff x j * cell (fun p => pd (1, 0) (↑f) p ^ 2) x j
    rw [mem_range] at hj
    --> hj : j < ny
    refine chain (h := hx) (s := (stiff · j)) (m := (mean · j f)) (L := fun i => (∫ y in gy j..gy (j + 1), f.1 (gx i, y)) / hy j)
      (py j hj) px (fun i hi => ps i hi j hj) fun i hi => ?_
    --> i : ℕ;  hi : i < nx
    --> ⊢ 2 * hy j / hx i * (((∫ (y : ℝ) in gy j..gy (j + 1), ↑f (gx (i + 1), y)) / hy j - (mean i j) f) ^ 2 + ((∫ (y : ℝ) in gy j..gy (j + 1), ↑f (gx i, y)) / hy j - (mean i j) f) ^ 2) ≤ cell (fun p => pd (1, 0) (↑f) p ^ 2) i j
    have ox := sub_pos.1 (px i hi)
    --> ox : gx i < gx (i + 1)
    have oy := sub_pos.1 (py j hj)
    --> oy : gy j < gy (j + 1)
    have := sides (f := fun y x => f.1 (x, y)) (fun y x => s.dx x y) (by fun_prop) (by fun_prop) ox oy
    rw [box_swap c1 ox.le oy.le, box_swap c ox.le oy.le, ← box_eq c ox.le oy.le, ← box_eq c1 ox.le oy.le] at this
    exact this
  have Y : ∑ i ∈ range nx, ∑ j ∈ range ny, linky i j * (mean i j f - mean i (j + 1) f) ^ 2 ≤
      ∑ i ∈ range nx, ∑ j ∈ range ny, stiff i j * cell (fun p => pd (0, 1) f.1 p ^ 2) i j := by
    refine sum_le_sum fun i hi => ?_
    --> i : ℕ;  hi : i ∈ range nx
    --> ⊢ ∑ j ∈ range ny, linky i j * ((mean i j) f - (mean i (j + 1)) f) ^ 2 ≤ ∑ j ∈ range ny, stiff i j * cell (fun p => pd (0, 1) (↑f) p ^ 2) i j
    rw [mem_range] at hi
    --> hi : i < nx
    refine chain (h := hy) (s := stiff i) (m := (mean i · f)) (L := fun j => (∫ x in gx i..gx (i + 1), f.1 (x, gy j)) / hx i)
      (px i hi) py (ps i hi) fun j hj => ?_
    --> j : ℕ;  hj : j < ny
    --> ⊢ 2 * hx i / hy j * (((∫ (x : ℝ) in gx i..gx (i + 1), ↑f (x, gy (j + 1))) / hx i - (mean i j) f) ^ 2 + ((∫ (x : ℝ) in gx i..gx (i + 1), ↑f (x, gy j)) / hx i - (mean i j) f) ^ 2) ≤ …
    have ox := sub_pos.1 (px i hi)
    --> ox : gx i < gx (i + 1)
    have oy := sub_pos.1 (py j hj)
    --> oy : gy j < gy (j + 1)
    have := sides (f := fun x y => f.1 (x, y)) s.dy (by fun_prop) (by fun_prop) oy ox
    rw [← box_eq c ox.le oy.le, ← box_eq c2 ox.le oy.le, mul_comm (gy (j + 1) - gy j)] at this
    exact this
  simp only [sum_sub_distrib, sum_add_distrib] at C ⊢
  --> C : … ≤ ∑ x ∈ range nx, ∑ x_1 ∈ range ny, mass x x_1 * hx x * hy x_1 * (cell (↑f) x x_1 / (hx x * hy x_1)) ^ 2 - ∑ x ∈ range nx, ∑ x_1 ∈ range ny, stiff x x_1 * cell (fun p => pd (1, 0) (↑f) p ^ 2) x x_1 - ∑ x ∈ range nx, ∑ x_1 ∈ range ny, stiff x x_1 * cell (fun p => pd (0, 1) (↑f) p ^ 2) x x_1
  --> ⊢ ∑ x ∈ range nx, ∑ x_1 ∈ range ny, linkx x x_1 * ((mean x x_1) f - (mean (x + 1) x_1) f) ^ 2 + ∑ x ∈ range nx, ∑ x_1 ∈ range ny, linky x x_1 * ((mean x x_1) f - (mean x (x_1 + 1)) f) ^ 2 - ∑ x ∈ range nx, ∑ x_1 ∈ range ny, mass x x_1 * hx x * hy x_1 * (mean x x_1) f ^ 2 ≤ (EE f) f - beta * (NN f) f
  change _ ≤ (∑ i ∈ range nx, ∑ j ∈ range ny, mass i j * hx i * hy j * mean i j f ^ 2) - _ - _ at C
  --> C : … ≤ ∑ i ∈ range nx, ∑ j ∈ range ny, mass i j * hx i * hy j * (mean i j) f ^ 2 - … - …
  linarith [mul_le_mul_of_nonneg_left E (sub_pos.2 t1).le]

def node (n : ℕ) : Hs →ₗ[ℝ] ℝ := if n < ny * nx then mean (n % nx) (n / nx) else 0
def column (n : ℕ) : Hs →ₗ[ℝ] ℝ := ∑ e ∈ range (nx + 1), ldl n e • node (n + e)

lemma Mesh.bound (m : Mesh) (f : Hs) (hf : ∀ n ∈ (range (ny * nx)).filter (ldl · 0 < 0), column n f = 0) :
    beta * NN f f ≤ EE f f := by
  have F := factorization m.nx0 m.piv (node · f) fun n hn => by simp [node, not_lt.2 hn]
  --> F : ∑ n ∈ range (ny * nx), (∑ e ∈ range (nx + 1), ldl n e * (node (n + e)) f) ^ 2 / ldl n 0 = ∑ n ∈ range (ny * nx), (kfar n * ((node n) f - (node (n + nx)) f) ^ 2 + knear n * ((node n) f - (node (n + 1)) f) ^ 2 - km n * (node n) f ^ 2)
  refine sub_nonneg.1 (le_trans (le_trans (le_trans (sum_nonneg fun n hn => ?_) F.le) (le_of_eq ?_)) (m.graph f))
  --> n : ℕ;  hn : n ∈ range (ny * nx)
  --> ⊢ 0 ≤ (∑ e ∈ range (nx + 1), ldl n e * (node (n + e)) f) ^ 2 / ldl n 0
  · rcases lt_or_ge (ldl n 0) 0 with h | h
    --> h : ldl n 0 < 0
    · have := hf n (mem_filter.2 ⟨hn, h⟩)
      --> this : (column n) f = 0
      simp only [column, LinearMap.sum_apply, LinearMap.smul_apply, smul_eq_mul] at this
      --> this : ∑ x ∈ range (nx + 1), ldl n x * (node (n + x)) f = 0
      simp [this]
    --> h : 0 ≤ ldl n 0
    · positivity
  --> ⊢ ∑ n ∈ range (ny * nx), (kfar n * ((node n) f - (node (n + nx)) f) ^ 2 + knear n * ((node n) f - (node (n + 1)) f) ^ 2 - km n * (node n) f ^ 2) = ∑ i ∈ range nx, ∑ j ∈ range ny, (linkx i j * ((mean i j) f - (mean (i + 1) j) f) ^ 2 + linky i j * ((mean i j) f - (mean i (j + 1)) f) ^ 2 - mass i j * hx i * hy j * (mean i j) f ^ 2)
  have dm : ∀ i, ∀ j < nx, (i * nx + j) / nx = i ∧ (i * nx + j) % nx = j := fun i j hj =>
    (Nat.div_mod_unique m.nx0).2 ⟨by ring, hj⟩
  have nd : ∀ i < ny, ∀ j < nx, node (i * nx + j) = mean j i := fun i hi j hj => by
    --> i : ℕ;  hi : i < ny;  j : ℕ;  hj : j < nx  ⊢ node (i * nx + j) = mean j i
    rw [node, if_pos (by nlinarith), (dm i j hj).1, (dm i j hj).2]
  rw [sum_flat, sum_comm (s := range nx)]
  refine sum_congr rfl fun i hi => sum_congr rfl fun j hj => ?_
  --> i : ℕ;  hi : i ∈ range ny;  j : ℕ;  hj : j ∈ range nx
  --> ⊢ kfar (i * nx + j) * ((node (i * nx + j)) f - (node (i * nx + j + nx)) f) ^ 2 + knear (i * nx + j) * ((node (i * nx + j)) f - (node (i * nx + j + 1)) f) ^ 2 - km (i * nx + j) * (node (i * nx + j)) f ^ 2 = linkx j i * ((mean j i) f - (mean (j + 1) i) f) ^ 2 + linky j i * ((mean j i) f - (mean j (i + 1)) f) ^ 2 - mass j i * hx j * hy i * (mean j i) f ^ 2
  rw [mem_range] at hi hj
  --> hi : i < ny;  hj : j < nx
  rw [kfar, knear, km, (dm i j hj).1, (dm i j hj).2, nd i hi j hj, add_comm (linkx j i * _)]
  --> ⊢ linky j i * ((mean j i) f - (node (i * nx + j + nx)) f) ^ 2 + linkx j i * ((mean j i) f - (node (i * nx + j + 1)) f) ^ 2 - … = linky j i * ((mean j i) f - (mean j (i + 1)) f) ^ 2 + linkx j i * ((mean j i) f - (mean (j + 1) i) f) ^ 2 - mass j i * hx j * hy i * (mean j i) f ^ 2
  congr 2
  --> ⊢ linky j i * ((mean j i) f - (node (i * nx + j + nx)) f) ^ 2 = linky j i * ((mean j i) f - (mean j (i + 1)) f) ^ 2
  · by_cases h : i + 1 < ny
    --> h : i + 1 < ny
    · rw [← nd _ h j hj]; /-> ⊢ … = linky j i * ((mean j i) f - (node ((i + 1) * nx + j)) f) ^ 2 -/ ring_nf
    --> h : ¬i + 1 < ny
    · simp [linky, h]
  --> ⊢ linkx j i * ((mean j i) f - (node (i * nx + j + 1)) f) ^ 2 = linkx j i * ((mean j i) f - (mean (j + 1) i) f) ^ 2
  · by_cases h : j + 1 < nx
    --> h : j + 1 < nx
    · rw [← nd i hi _ h, add_assoc]
    --> h : ¬j + 1 < nx
    · simp [linkx, h]

lemma negative_eq : negative = ((range (ny * nx)).filter (ldl · 0 < 0)).card := by rw [card_filter, negative]

lemma Mesh.two (m : Mesh) (h : negative ≤ 2) :
    ∃ l k : Hs →ₗ[ℝ] ℝ, ∀ f, l f = 0 → k f = 0 → beta * NN f f ≤ EE f f := by
  obtain ⟨t, ht, h2⟩ := Infinite.exists_superset_card_eq _ 2 (negative_eq ▸ h)
  --> t : Finset ℕ;  ht : {x ∈ range (ny * nx) | ldl x 0 < 0} ⊆ t;  h2 : #t = 2
  obtain ⟨a, b, -, rfl⟩ := card_eq_two.1 h2
  --> a b : ℕ;  ht : {x ∈ range (ny * nx) | ldl x 0 < 0} ⊆ {a, b};  h2 : #{a, b} = 2
  refine ⟨column a, column b, fun f ha hb => m.bound f fun n hn => ?_⟩
  --> f : ↥Hs;  ha : (column a) f = 0;  hb : (column b) f = 0;  n : ℕ
  --> hn : n ∈ {x ∈ range (ny * nx) | ldl x 0 < 0}  ⊢ (column n) f = 0
  rcases mem_insert.1 (ht hn) with rfl | h
  --> ht : {x ∈ range (ny * nx) | ldl x 0 < 0} ⊆ {n, b};  h2 : #{n, b} = 2;  ha : (column n) f = 0
  · exact ha
  --> h : n ∈ {b}
  · rwa [mem_singleton.1 h]

lemma Mesh.single (m : Mesh) (h : negative ≤ 1) (f : Hs) (hf : NN one f = 0) : beta * NN f f ≤ EE f f := by
  obtain ⟨a, ha⟩ := card_le_one_iff_subset_singleton.1 (negative_eq ▸ h)
  --> a : ℕ;  ha : {x ∈ range (ny * nx) | ldl x 0 < 0} ⊆ {a}
  exact forms.rank_one m.b0 (column a) (fun f h => m.bound f fun n hn => by rwa [mem_singleton.1 (ha hn)]) f hf

def lift (p : P) : Space := (p.1 - 1) • EuclideanSpace.single 0 1 + (p.2 + 1) • EuclideanSpace.single 1 1
def down (x : Space) : P := (x 0 + 1, x 1 - 1)

lemma down_lift (p : P) : down (lift p) = p := by simp [down, lift]
lemma lift_down (x : Space) : lift (down x) = x := by ext i; /-> i : Fin 2  ⊢ (lift (down x)).ofLp i = x.ofLp i -/ fin_cases i <;> simp [down, lift]
lemma lift_sm : ContDiff ℝ (⊤ : ℕ∞) lift := by unfold lift; /-> ⊢ ContDiff ℝ ↑⊤ fun p => (p.1 - 1) • EuclideanSpace.single 0 1 + (p.2 + 1) • EuclideanSpace.single 1 1 -/ fun_prop
lemma down_sm : ContDiff ℝ (⊤ : ℕ∞) down := by unfold down; /-> ⊢ ContDiff ℝ ↑⊤ fun x => (x.ofLp 0 + 1, x.ofLp 1 - 1) -/ fun_prop
def homeo : P ≃ₜ Space := ⟨⟨lift, down, down_lift, lift_down⟩, lift_sm.continuous, down_sm.continuous⟩

lemma integral_lift (F : Space → ℝ) : ∫ x, F x = ∫ p, F (lift p) := by
  have : MeasurePreserving down := by
    have h := ((measurePreserving_add_right (volume : Measure ℝ) 1).prod (measurePreserving_sub_right (volume : Measure ℝ) 1)).comp
      ((volume_preserving_finTwoArrow ℝ).comp (PiLp.volume_preserving_ofLp (Fin 2)))
    --> h : MeasurePreserving ((Prod.map (fun x => x + 1) fun x => x - 1) ∘ ⇑MeasurableEquiv.finTwoArrow ∘ WithLp.ofLp) volume (volume.prod volume)
    exact h
  simpa [lift_down] using this.integral_comp homeo.symm.measurableEmbedding fun p => F (lift p)

lemma boltzmann_lift (p : P) : boltzmann (lift p) = rho p ^ 2 := by
  have hT : temperature = temp := by norm_num [temperature, temp]
  have hd : depth = Numerics.dep := by norm_num [depth, Numerics.dep]
  have := temp_pos
  --> this : 0 < temp
  rw [boltzmann, rho, ← Real.exp_nat_mul, U, sum4, potential, hT, hd]
  congr 1
  --> ⊢ -(15 * bump 0.7 0.6 0.7 ((lift p).ofLp 0 + 1) ((lift p).ofLp 1 - 1) - 200 * bump (-1) 0 (-10) ((lift p).ofLp 0 - 1) ((lift p).ofLp 1) - 100 * bump (-1) 0 (-10) ((lift p).ofLp 0) ((lift p).ofLp 1 - 0.5) - Numerics.dep * bump (-6.5) 11 (-6.5) ((lift p).ofLp 0 + 0.5) ((lift p).ofLp 1 - 1.5)) / temp = ↑2 * -(Numerics.ex 0 p.1 p.2 + (Numerics.ex 1 p.1 p.2 + Numerics.ex 2 p.1 p.2 + Numerics.ex 3 p.1 p.2))
  simp [lift, bump, Numerics.ex, Numerics.amp, Numerics.qf, Numerics.qa, Numerics.qb, Numerics.qc, Numerics.cx, Numerics.cy]
  ring_nf

lemma claim_iff (b : ℝ) : Claim b ↔ ∀ f : Hs, NN one f = 0 → b / temp * NN f f ≤ EE f f := by
  have hT : temperature = temp := by norm_num [temperature, temp]
  have key : ∀ (F : Space → ℝ) (f : Hs), ContDiff ℝ (⊤ : ℕ∞) F → f.1 = F ∘ lift →
      ((∫ x, F x * boltzmann x) = 0 → b * ∫ x, F x ^ 2 * boltzmann x ≤ temperature * ∫ x, gradSq F x * boltzmann x) =
      (NN f one = 0 → b / temp * NN f f ≤ EE f f) := by
    intro F f hF e
    --> F : Space → ℝ;  f : ↥Hs;  hF : ContDiff ℝ (↑⊤) F;  e : ↑f = F ∘ lift
    have d := fun x => (hF.differentiable (by simp) x).hasFDerivAt
    --> d : ∀ (x : Space), HasFDerivAt F (fderiv ℝ F x) x
    have d0 : ∀ p, fderiv ℝ F (lift p) (EuclideanSpace.single 0 1) = pd (1, 0) f.1 p := fun ⟨x, y⟩ => by
      --> x✝ : P;  x y : ℝ  ⊢ (fderiv ℝ F (lift (x, y))) (EuclideanSpace.single 0 1) = pd (1, 0) ↑f (x, y)
      refine HasDerivAt.unique ?_ ((sm f).dx x y)
      --> ⊢ HasDerivAt (fun x => ↑f (x, y)) ((fderiv ℝ F (lift (x, y))) (EuclideanSpace.single 0 1)) x
      rw [e]
      --> ⊢ HasDerivAt (fun x => (F ∘ lift) (x, y)) ((fderiv ℝ F (lift (x, y))) (EuclideanSpace.single 0 1)) x
      refine (d (lift (x, y))).comp_hasDerivAt x (f := fun x => lift (x, y)) ?_
      --> ⊢ HasDerivAt (fun x => lift (x, y)) (EuclideanSpace.single 0 1) x
      simpa [lift] using ((hasDerivAt_id' x).sub_const 1).smul_const (EuclideanSpace.single 0 1 : Space)
    have d1 : ∀ p, fderiv ℝ F (lift p) (EuclideanSpace.single 1 1) = pd (0, 1) f.1 p := fun ⟨x, y⟩ => by
      --> x✝ : P;  x y : ℝ  ⊢ (fderiv ℝ F (lift (x, y))) (EuclideanSpace.single 1 1) = pd (0, 1) ↑f (x, y)
      refine HasDerivAt.unique ?_ ((sm f).dy x y)
      --> ⊢ HasDerivAt (fun y => ↑f (x, y)) ((fderiv ℝ F (lift (x, y))) (EuclideanSpace.single 1 1)) y
      rw [e]
      --> ⊢ HasDerivAt (fun y => (F ∘ lift) (x, y)) ((fderiv ℝ F (lift (x, y))) (EuclideanSpace.single 1 1)) y
      refine (d (lift (x, y))).comp_hasDerivAt y (f := fun y => lift (x, y)) ?_
      --> ⊢ HasDerivAt (fun y => lift (x, y)) (EuclideanSpace.single 1 1) y
      simpa [lift] using ((hasDerivAt_id' y).add_const 1).smul_const (EuclideanSpace.single 1 1 : Space)
    have a : ∫ x, F x * boltzmann x = NN f one := by
      rw [integral_lift, NN_eq]; congr 1; ext p; simp [boltzmann_lift, e, one]; /-> p : P  ⊢ F (lift p) * rho p ^ 2 = F (lift p) * rho p * rho p -/ ring
    have c : ∫ x, F x ^ 2 * boltzmann x = NN f f := by
      rw [integral_lift, NN_eq]; congr 1; ext p; simp [boltzmann_lift, e]; /-> p : P  ⊢ F (lift p) ^ 2 * rho p ^ 2 = F (lift p) * rho p * (F (lift p) * rho p) -/ ring
    have g : ∫ x, gradSq F x * boltzmann x = EE f f := by
      rw [integral_lift, EE_eq]; congr 1; ext p; rw [boltzmann_lift, gradSq, Fin.sum_univ_two, d0, d1, dens]; /-> p : P  ⊢ (pd (1, 0) (↑f) p ^ 2 + pd (0, 1) (↑f) p ^ 2) * rho p ^ 2 = pd (1, 0) (↑f) p * rho p * (pd (1, 0) (↑f) p * rho p) + pd (0, 1) (↑f) p * rho p * (pd (0, 1) (↑f) p * rho p) -/ ring
    rw [a, c, g, hT, div_mul_eq_mul_div, div_le_iff₀' temp_pos]
  have sy : ∀ f, NN one f = NN f one := forms.Nsymm _
  simp only [sy]
  --> ⊢ Claim b ↔ ∀ (f : ↥Hs), (NN f) one = 0 → b / temp * (NN f) f ≤ (EE f) f
  refine ⟨fun h => extend fun f hc => ?_, fun h F hF hc => ?_⟩
  --> h : Claim b;  f : ↥Hs;  hc : HasCompactSupport ↑f
  · exact (key (f.1 ∘ down) f ((sm f).comp down_sm) (by ext; simp [down_lift])).mp
      (h _ ((sm f).comp down_sm) (hc.comp_homeomorph homeo.symm))
  --> h : ∀ (f : ↥Hs), (NN f) one = 0 → b / temp * (NN f) f ≤ (EE f) f;  F : Space → ℝ
  --> hF : ContDiff ℝ (↑⊤) F;  hc : HasCompactSupport F
  --> ⊢ ∫ (x : Space), F x * boltzmann x = 0 → b * ∫ (x : Space), F x ^ 2 * boltzmann x ≤ temperature * ∫ (x : Space), gradSq F x * boltzmann x
  · exact (key F ⟨F ∘ lift, mem_Hs (hF.comp lift_sm) (hc.comp_homeomorph homeo)⟩ hF rfl).mpr (h _)

end Gap
end

/-! The trapezoidal rule for functions that are analytic and small in a strip. -/
noncomputable section
namespace Gap
open Filter Topology FourierTransform

def ga (x : ℝ) : ℝ := Real.exp (-(1 / 10) * x ^ 2)

lemma ga_pos (x : ℝ) : 0 < ga x := Real.exp_pos _

lemma ga_int : Integrable ga := integrable_exp_neg_mul_sq (by norm_num)

lemma ga_integral : ∫ x, ga x ≤ 6 := by
  unfold ga
  --> ⊢ ∫ (x : ℝ), Real.exp (-(1 / 10) * x ^ 2) ≤ 6
  rw [integral_gaussian, Real.sqrt_le_left (by norm_num)]
  --> ⊢ Real.pi / (1 / 10) ≤ 6 ^ 2
  linarith [Real.pi_lt_d2]

lemma ga_tendsto : Tendsto ga atTop (𝓝 0) :=
  Real.tendsto_exp_atBot.comp ((tendsto_pow_atTop two_ne_zero).const_mul_atTop_of_neg (by norm_num))

def Strip (F : ℂ → ℂ) (C : ℝ) : Prop :=
  Differentiable ℂ F ∧ ∀ x t : ℝ, |t| ≤ 0.45 → ‖F (x + t * Complex.I)‖ ≤ C * ga x

lemma contour_shift {F : ℂ → ℂ} (hF : Differentiable ℂ F) {s C : ℝ}
    (hb : ∀ x : ℝ, ∀ t ∈ Set.uIcc 0 s, ‖F (x + t * Complex.I)‖ ≤ C * ga x) :
    ∫ x : ℝ, F x = ∫ x : ℝ, F (x + s * Complex.I) := by
  have hc := hF.continuous
  --> hc : Continuous F
  have hi : ∀ t ∈ Set.uIcc 0 s, Tendsto (fun R : ℝ => ∫ x in -R..R, F (x + t * Complex.I)) atTop
      (𝓝 (∫ x : ℝ, F (x + t * Complex.I))) := fun t ht =>
    intervalIntegral_tendsto_integral ((ga_int.const_mul C).mono' (by fun_prop)
      (.of_forall fun x => hb x t ht)) tendsto_neg_atTop_atBot tendsto_id
  have hv : ∀ g : ℝ → ℝ, (∀ R, ga (g R) = ga R) →
      Tendsto (fun R : ℝ => ∫ t in (0:ℝ)..s, F (g R + t * Complex.I)) atTop (𝓝 0) := by
    intro g hg
    --> g : ℝ → ℝ;  hg : ∀ (R : ℝ), ga (g R) = ga R
    refine squeeze_zero_norm (a := fun R => C * ga R * |s - 0|) (fun R => ?_) ?_
    --> R : ℝ  ⊢ ‖∫ (t : ℝ) in 0..s, F (↑(g R) + ↑t * Complex.I)‖ ≤ C * ga R * |s - 0|
    · exact intervalIntegral.norm_integral_le_of_norm_le_const fun t ht =>
        hg R ▸ hb _ t (Set.uIoc_subset_uIcc ht)
    --> ⊢ Tendsto (fun R => C * ga R * |s - 0|) atTop (𝓝 0)
    · simpa using (ga_tendsto.const_mul C).mul_const |s|
  have h1 := (((hi 0 Set.left_mem_uIcc).sub (hi s Set.right_mem_uIcc)).add
    ((hv id fun _ => rfl).const_smul Complex.I)).sub ((hv (fun R => -R) (by simp [ga])).const_smul Complex.I)
  --> h1 : Tendsto (fun x => (((∫ (x : ℝ) in -x..x, F (↑x + ↑0 * Complex.I)) - ∫ (x : ℝ) in -x..x, F (↑x + ↑s * Complex.I)) + Complex.I • ∫ (t : ℝ) in 0..s, F (↑(id x) + ↑t * Complex.I)) - Complex.I • ∫ (t : ℝ) in 0..s, F (↑(-x) + ↑t * Complex.I)) atTop (𝓝 (((∫ (x : ℝ), F (↑x + ↑0 * Complex.I)) - ∫ (x : ℝ), F (↑x + ↑s * Complex.I)) + Complex.I • 0 - Complex.I • 0))
  have h2 := tendsto_nhds_unique (h1.congr fun R =>
    Complex.integral_boundary_rect_eq_zero_of_differentiableOn F ⟨-R, 0⟩ ⟨R, s⟩ hF.differentiableOn)
    tendsto_const_nhds
  --> h2 : ((∫ (x : ℝ), F (↑x + ↑0 * Complex.I)) - ∫ (x : ℝ), F (↑x + ↑s * Complex.I)) + Complex.I • 0 - Complex.I • 0 = 0
  simpa [sub_eq_zero] using h2

lemma Strip.nonneg {F C} (h : Strip F C) : 0 ≤ C :=
  nonneg_of_mul_nonneg_left ((norm_nonneg _).trans (h.2 0 0 (by norm_num))) (ga_pos 0)

lemma Strip.real {F C} (h : Strip F C) (x : ℝ) : ‖F x‖ ≤ C * ga x := by
  simpa using h.2 x 0 (by norm_num)

lemma Strip.fourier {F C} (h : Strip F C) (k : ℝ) :
    ‖∫ x : ℝ, Complex.exp (k * x * Complex.I) * F x‖ ≤ 6 * C * Real.exp (-(|k| * 0.45)) := by
  obtain ⟨s, hs, hk⟩ : ∃ s : ℝ, |s| = 0.45 ∧ k * s = |k| * 0.45 := by
    rcases le_total 0 k with hk | hk
    --> hk : 0 ≤ k
    · exact ⟨0.45, by norm_num, by rw [abs_of_nonneg hk]⟩
    --> hk : k ≤ 0
    · exact ⟨-0.45, by norm_num, by rw [abs_of_nonpos hk]; /-> ⊢ k * -0.45 = -k * 0.45 -/ ring⟩
  have hd := h.1
  --> hd : Differentiable ℂ F
  have hC := h.nonneg
  --> hC : 0 ≤ C
  have hn : ∀ x t : ℝ, |t| ≤ 0.45 → ‖Complex.exp (k * (x + t * Complex.I) * Complex.I) * F (x + t * Complex.I)‖
      ≤ Real.exp (-(k * t)) * C * ga x := by
    intro x t ht
    --> x t : ℝ;  ht : |t| ≤ 0.45
    rw [norm_mul, Complex.norm_exp, mul_assoc _ C]
    --> ⊢ Real.exp ….re * ‖F (↑x + ↑t * Complex.I)‖ ≤ Real.exp (-(k * t)) * (C * ga x)
    exact mul_le_mul (by simp) (h.2 x t ht) (norm_nonneg _) (Real.exp_pos _).le
  rw [contour_shift (F := fun z => Complex.exp (k * z * Complex.I) * F z) (by fun_prop) (s := s)
    (C := Real.exp (|k| * 0.45) * C)]
  --> ⊢ ‖∫ (x : ℝ), Complex.exp (↑k * (↑x + ↑s * Complex.I) * Complex.I) * F (↑x + ↑s * Complex.I)‖ ≤ 6 * C * Real.exp (-(|k| * 0.45))
  · refine (norm_integral_le_of_norm_le (ga_int.const_mul _) (.of_forall fun x => hn x s hs.le)).trans ?_
    --> ⊢ ∫ (x : ℝ), Real.exp (-(k * s)) * C * ga x ≤ 6 * C * Real.exp (-(|k| * 0.45))
    rw [integral_const_mul, hk]
    --> ⊢ Real.exp (-(|k| * 0.45)) * C * ∫ (a : ℝ), ga a ≤ 6 * C * Real.exp (-(|k| * 0.45))
    grw [ga_integral]
    --> ⊢ Real.exp (-(|k| * 0.45)) * C * 6 ≤ 6 * C * Real.exp (-(|k| * 0.45))
    linarith
  --> ⊢ ∀ (x t : ℝ), t ∈ Set.uIcc 0 s → ‖Complex.exp (↑k * (↑x + ↑t * Complex.I) * Complex.I) * F (↑x + ↑t * Complex.I)‖ ≤ Real.exp (|k| * 0.45) * C * ga x
  · intro x t ht
    --> x t : ℝ;  ht : t ∈ Set.uIcc 0 s
    have h1 : |t| ≤ 0.45 := by simpa [hs] using Set.abs_sub_left_of_mem_uIcc ht
    refine (hn x t h1).trans ?_
    --> ⊢ Real.exp (-(k * t)) * C * ga x ≤ Real.exp (|k| * 0.45) * C * ga x
    have := ga_pos x
    --> this : 0 < ga x
    gcongr
    --> ⊢ -(k * t) ≤ |k| * 0.45
    grw [← h1, ← abs_mul]
    --> ⊢ -(k * t) ≤ |k * t|
    exact neg_le_abs _

def decay (h : ℝ) : ℝ := Real.exp (-(2 * Real.pi * 0.45 / h))

lemma Strip.poisson {F C} (hF : Strip F C) {h : ℝ} (hh : 0 < h) (hq : decay h ≤ 0.01) :
    Summable (fun n : ℤ => F ((n * h : ℝ))) ∧
    ‖h * ∑' n : ℤ, F ((n * h : ℝ)) - ∫ x : ℝ, F x‖ ≤ 12.5 * C * decay h := by
  have hC := hF.nonneg
  --> hC : 0 ≤ C
  have hc := hF.1.continuous
  --> hc : Continuous F
  have hq0 : 0 < decay h := Real.exp_pos _
  set f : ℝ → ℂ := fun x => F ((x * h : ℝ)) with hf
  have hO : f =O[cocompact ℝ] fun x : ℝ => |x| ^ (-2 : ℝ) := by
    refine Asymptotics.IsBigO.trans ?_ (isLittleO_exp_neg_mul_sq_cocompact (a := ((h ^ 2 / 10 : ℝ) : ℂ))
      (by rw [Complex.ofReal_re]; positivity) (-2)).isBigO
    --> ⊢ f =O[cocompact ℝ] fun x => Complex.exp (-↑(h ^ 2 / 10) * ↑x ^ 2)
    refine .of_bound C (.of_forall fun x => (hF.real _).trans (le_of_eq ?_))
    --> x : ℝ  ⊢ C * ga (x * h) = C * ‖Complex.exp (-↑(h ^ 2 / 10) * ↑x ^ 2)‖
    rw [Complex.norm_exp, ga]
    --> ⊢ C * Real.exp (-(1 / 10) * (x * h) ^ 2) = C * Real.exp (-↑(h ^ 2 / 10) * ↑x ^ 2).re
    congr 2
    --> ⊢ -(1 / 10) * (x * h) ^ 2 = (-↑(h ^ 2 / 10) * ↑x ^ 2).re
    norm_cast
    --> ⊢ -(1 / 10) * (x * h) ^ 2 = -(h ^ 2 / 10) * x ^ 2
    ring
  have hFT : ∀ w : ℝ, h * 𝓕 f w = ∫ x : ℝ, Complex.exp ((-2 * Real.pi * w / h : ℝ) * x * Complex.I) * F x := by
    intro w
    --> w : ℝ
    have := Measure.integral_comp_mul_right
      (fun x : ℝ => Complex.exp ((-2 * Real.pi * w / h : ℝ) * x * Complex.I) * F x) h
    --> this : ∫ (x : ℝ), Complex.exp (↑(-2 * Real.pi * w / h) * ↑(x * h) * Complex.I) * F ↑(x * h) = |h⁻¹| • ∫ (y : ℝ), Complex.exp (↑(-2 * Real.pi * w / h) * ↑y * Complex.I) * F ↑y
    have h0 : (h : ℂ) ≠ 0 := by exact_mod_cast hh.ne'
    rw [abs_of_pos (inv_pos.2 hh), Complex.real_smul, Complex.ofReal_inv, eq_inv_mul_iff_mul_eq₀ h0] at this
    --> this : ↑h * ∫ (x : ℝ), Complex.exp (↑(-2 * Real.pi * w / h) * ↑(x * h) * Complex.I) * F ↑(x * h) = ∫ (y : ℝ), Complex.exp (↑(-2 * Real.pi * w / h) * ↑y * Complex.I) * F ↑y
    rw [← this, Real.fourier_real_eq_integral_exp_smul]
    --> ⊢ ↑h * ∫ (v : ℝ), Complex.exp (↑(-2 * Real.pi * v * w) * Complex.I) • f v = ↑h * ∫ (x : ℝ), Complex.exp (↑(-2 * Real.pi * w / h) * ↑(x * h) * Complex.I) * F ↑(x * h)
    congr 2; ext x
    --> x : ℝ  ⊢ Complex.exp (↑(-2 * Real.pi * x * w) * Complex.I) • f x = …
    rw [smul_eq_mul]
    --> ⊢ Complex.exp (↑(-2 * Real.pi * x * w) * Complex.I) * f x = Complex.exp (↑(-2 * Real.pi * w / h) * ↑(x * h) * Complex.I) * F ↑(x * h)
    congr 2
    --> ⊢ ↑(-2 * Real.pi * x * w) * Complex.I = ↑(-2 * Real.pi * w / h) * ↑(x * h) * Complex.I
    push_cast
    --> ⊢ -2 * ↑Real.pi * ↑x * ↑w * Complex.I = -2 * ↑Real.pi * ↑w / ↑h * (↑x * ↑h) * Complex.I
    field_simp
  have hb : ∀ n : ℤ, ‖h * 𝓕 f n‖ ≤ 6 * C * decay h ^ n.natAbs := by
    intro n
    --> n : ℤ
    rw [hFT]
    --> ⊢ ‖∫ (x : ℝ), Complex.exp (↑(-2 * Real.pi * ↑n / h) * ↑x * Complex.I) * F ↑x‖ ≤ 6 * C * decay h ^ n.natAbs
    refine (hF.fourier _).trans (le_of_eq ?_)
    --> ⊢ 6 * C * Real.exp (-(|-2 * Real.pi * ↑n / h| * 0.45)) = 6 * C * decay h ^ n.natAbs
    rw [decay, ← Real.exp_nat_mul]
    --> ⊢ … = 6 * C * Real.exp (↑n.natAbs * -(2 * Real.pi * 0.45 / h))
    congr 2
    --> ⊢ -(|-2 * Real.pi * ↑n / h| * 0.45) = ↑n.natAbs * -(2 * Real.pi * 0.45 / h)
    simp [abs_div, abs_of_pos hh, abs_of_pos Real.pi_pos]
    --> ⊢ 2 * Real.pi * |↑n| / h * 0.45 = |↑n| * (2 * Real.pi * 0.45 / h)
    ring
  have hg0 := hasSum_geometric_of_lt_one hq0.le (by linarith)
  --> hg0 : HasSum (fun n => decay h ^ n) (1 - decay h)⁻¹
  have hg : HasSum (fun n : ℤ => decay h ^ n.natAbs) ((1 - decay h)⁻¹ + (1 - decay h)⁻¹ - 1) := by
    simpa using HasSum.of_nat_of_neg (f := fun n : ℤ => decay h ^ n.natAbs) (by simpa using hg0) (by simpa using hg0)
  have hs : Summable fun n : ℤ => h * 𝓕 f n := .of_norm_bounded (hg.summable.mul_left _) hb
  have hP := Real.tsum_eq_tsum_fourier_of_rpow_decay_of_summable (f := f) (by fun_prop) one_lt_two hO
    ((summable_mul_left_iff (by exact_mod_cast hh.ne')).1 hs) 0
  --> hP : ∑' (n : ℤ), f (0 + ↑n) = ∑' (n : ℤ), 𝓕 f ↑n * (_root_.fourier n) ↑0
  simp only [zero_add, QuotientAddGroup.mk_zero, fourier_eval_zero, mul_one] at hP
  --> hP : ∑' (n : ℤ), f ↑n = ∑' (n : ℤ), 𝓕 f ↑n
  refine ⟨summable_of_isBigO (Real.summable_abs_int_rpow one_lt_two) (hO.comp_tendsto Int.tendsto_coe_cofinite), ?_⟩
  --> ⊢ ‖↑h * ∑' (n : ℤ), F ↑(↑n * h) - ∫ (x : ℝ), F ↑x‖ ≤ 12.5 * C * decay h
  have h0 : ∫ x : ℝ, F x = h * 𝓕 f (0 : ℤ) := by rw [hFT]; /-> ⊢ ∫ (x : ℝ), F ↑x = ∫ (x : ℝ), Complex.exp (↑(-2 * Real.pi * ↑0 / h) * ↑x * Complex.I) * F ↑x -/ simp
  change ‖h * ∑' n : ℤ, f n - _‖ ≤ _
  --> ⊢ ‖↑h * ∑' (n : ℤ), f ↑n - ∫ (x : ℝ), F ↑x‖ ≤ 12.5 * C * decay h
  rw [hP, ← tsum_mul_left, h0]
  --> ⊢ ‖∑' (x : ℤ), ↑h * 𝓕 f ↑x - ↑h * 𝓕 f ↑0‖ ≤ 12.5 * C * decay h
  have := (hs.hasSum.update 0 0).norm_le_of_bounded ((hg.mul_left (6 * C)).update 0 0) (fun n => by
    --> n : ℤ
    --> ⊢ ‖Function.update (fun n => ↑h * 𝓕 f ↑n) 0 0 n‖ ≤ Function.update (fun i => 6 * C * decay h ^ i.natAbs) 0 0 n
    by_cases hn : n = 0
    --> hn : n = 0
    · simp [hn]
    --> hn : ¬n = 0
    · simpa only [Function.update_of_ne hn] using hb n)
  --> this : ‖0 - ↑h * 𝓕 f ↑0 + ∑' (b : ℤ), ↑h * 𝓕 f ↑b‖ ≤ 0 - 6 * C * decay h ^ Int.natAbs 0 + 6 * C * ((1 - decay h)⁻¹ + (1 - decay h)⁻¹ - 1)
  rw [zero_sub, neg_add_eq_sub] at this
  --> this : ‖∑' (b : ℤ), ↑h * 𝓕 f ↑b - ↑h * 𝓕 f ↑0‖ ≤ …
  refine this.trans ?_
  --> ⊢ 0 - 6 * C * decay h ^ Int.natAbs 0 + 6 * C * ((1 - decay h)⁻¹ + (1 - decay h)⁻¹ - 1) ≤ 12.5 * C * decay h
  have : (1 - decay h)⁻¹ ≤ 1 + 1.02 * decay h := by
    rw [inv_le_iff_one_le_mul₀ (by linarith)]; /-> ⊢ 1 ≤ (1 + 1.02 * decay h) * (1 - decay h) -/ nlinarith
  simp only [Int.natAbs_zero, pow_zero]
  --> ⊢ 0 - 6 * C * 1 + 6 * C * ((1 - decay h)⁻¹ + (1 - decay h)⁻¹ - 1) ≤ 12.5 * C * decay h
  nlinarith

/-- A real function with a continuation to the strip. -/
def RStrip (f : ℝ → ℝ) (C : ℝ) : Prop := ∃ F, Strip F C ∧ ∀ x : ℝ, F x = f x

lemma RStrip.bound {f C} (hf : RStrip f C) (x : ℝ) : ‖f x‖ ≤ C * ga x := by
  obtain ⟨F, hF, e⟩ := hf
  --> F : ℂ → ℂ;  hF : Strip F C;  e : ∀ (x : ℝ), F ↑x = ↑(f x)
  simpa [e] using hF.real x

lemma RStrip.rule {f C} (hf : RStrip f C) {h : ℝ} (hh : 0 < h) (hq : decay h ≤ 0.01) :
    Summable (fun n : ℤ => f (n * h)) ∧ ‖h * ∑' n : ℤ, f (n * h) - ∫ x, f x‖ ≤ 12.5 * C * decay h := by
  obtain ⟨F, hF, e⟩ := hf
  --> F : ℂ → ℂ;  hF : Strip F C;  e : ∀ (x : ℝ), F ↑x = ↑(f x)
  have := hF.poisson hh hq
  --> this : (Summable fun n => F ↑(↑n * h)) ∧ ‖↑h * ∑' (n : ℤ), F ↑(↑n * h) - ∫ (x : ℝ), F ↑x‖ ≤ 12.5 * C * decay h
  simp only [e] at this
  --> this : (Summable fun n => ↑(f (↑n * h))) ∧ ‖↑h * ∑' (n : ℤ), ↑(f (↑n * h)) - ∫ (x : ℝ), ↑(f x)‖ ≤ 12.5 * C * decay h
  rw [integral_complex_ofReal] at this
  --> this : (Summable fun n => ↑(f (↑n * h))) ∧ ‖↑h * ∑' (n : ℤ), ↑(f (↑n * h)) - ↑(∫ (x : ℝ), f x)‖ ≤ 12.5 * C * decay h
  exact_mod_cast this

lemma ga_sum {h : ℝ} (hh : 0 < h) (hq : decay h ≤ 0.01) :
    Summable (fun n : ℤ => ga (n * h)) ∧ h * ∑' n : ℤ, ga (n * h) ≤ 7 := by
  have : RStrip ga 3 := by
    refine ⟨fun z => Complex.exp ((-(1 / 10) : ℝ) * z ^ 2), ⟨by fun_prop, fun x t ht => ?_⟩, by simp [ga]⟩
    --> x t : ℝ;  ht : |t| ≤ 0.45
    --> ⊢ ‖(fun z => Complex.exp (↑(-(1 / 10)) * z ^ 2)) (↑x + ↑t * Complex.I)‖ ≤ 3 * ga x
    rw [Complex.norm_exp, ga, Complex.re_ofReal_mul]
    --> ⊢ Real.exp (-(1 / 10) * ((↑x + ↑t * Complex.I) ^ 2).re) ≤ 3 * Real.exp (-(1 / 10) * x ^ 2)
    grw [← Real.exp_one_lt_three.le, ← Real.exp_add]
    --> ⊢ Real.exp (-(1 / 10) * ((↑x + ↑t * Complex.I) ^ 2).re) ≤ Real.exp (1 + -(1 / 10) * x ^ 2)
    gcongr
    --> ⊢ -(1 / 10) * ((↑x + ↑t * Complex.I) ^ 2).re ≤ 1 + -(1 / 10) * x ^ 2
    simp [sq]
    --> ⊢ 10⁻¹ * (x * x) ≤ 10⁻¹ * (x * x - t * t) + 1
    nlinarith [abs_le.1 ht]
  obtain ⟨h1, h2⟩ := this.rule hh hq
  --> h1 : Summable fun n => ga (↑n * h)
  --> h2 : ‖h * ∑' (n : ℤ), ga (↑n * h) - ∫ (x : ℝ), ga x‖ ≤ 12.5 * 3 * decay h
  exact ⟨h1, by linarith [(abs_le.1 h2).2, ga_integral]⟩

lemma ga_sum2 {h : ℝ} (hh : 0 < h) (hq : decay h ≤ 0.01) {f : ℤ × ℤ → ℝ} {C : ℝ} (hC : 0 ≤ C)
    (hf : ∀ n, ‖f n‖ ≤ C * (ga (n.1 * h) * ga (n.2 * h))) : Summable f ∧ |h ^ 2 * ∑' n, f n| ≤ 49 * C := by
  obtain ⟨h1, h2⟩ := ga_sum hh hq
  --> h1 : Summable fun n => ga (↑n * h);  h2 : h * ∑' (n : ℤ), ga (↑n * h) ≤ 7
  have h3 := (h1.hasSum.mul h1.hasSum (h1.mul_of_nonneg h1 (fun _ => (ga_pos _).le) fun _ => (ga_pos _).le)).mul_left C
  --> h3 : HasSum (fun i => C * (ga (↑i.1 * h) * ga (↑i.2 * h))) (C * ((∑' (b : ℤ), ga (↑b * h)) * ∑' (b : ℤ), ga (↑b * h)))
  refine ⟨.of_norm_bounded h3.summable hf, ?_⟩
  --> ⊢ |h ^ 2 * ∑' (n : ℤ × ℤ), f n| ≤ 49 * C
  have h4 : |∑' n, f n| ≤ _ := tsum_of_norm_bounded h3 hf
  --> h4 : |∑' (n : ℤ × ℤ), f n| ≤ C * ((∑' (b : ℤ), ga (↑b * h)) * ∑' (b : ℤ), ga (↑b * h))
  have h5 : 0 ≤ ∑' n : ℤ, ga (n * h) := tsum_nonneg fun _ => (ga_pos _).le
  grw [abs_mul, h4, abs_of_pos (by positivity)]
  --> ⊢ h ^ 2 * (C * ((∑' (b : ℤ), ga (↑b * h)) * ∑' (b : ℤ), ga (↑b * h))) ≤ 49 * C
  calc _ = (h * ∑' n : ℤ, ga (n * h)) ^ 2 * C := by ring
    _ ≤ 7 ^ 2 * C := by gcongr
    _ = _ := by ring

theorem trapezoid {f : ℝ → ℝ → ℝ} {C h : ℝ} (hh : 0 < h) (hq : decay h ≤ 0.01) (hC : 0 ≤ C)
    (hc : Continuous fun p : ℝ × ℝ => f p.1 p.2)
    (hx : ∀ y, RStrip (f · y) (C * ga y)) (hy : ∀ x, RStrip (f x ·) (C * ga x)) :
    Summable (fun n : ℤ × ℤ => f (n.1 * h) (n.2 * h)) ∧
    |h ^ 2 * ∑' n : ℤ × ℤ, f (n.1 * h) (n.2 * h) - ∫ p : ℝ × ℝ, f p.1 p.2| ≤ 162.5 * C * decay h := by
  have hq0 : 0 < decay h := Real.exp_pos _
  have hb : ∀ x y, ‖f x y‖ ≤ C * (ga x * ga y) := fun x y => by linarith [(hy x).bound y]
  obtain ⟨g1, g2⟩ := ga_sum hh hq
  --> g1 : Summable fun n => ga (↑n * h);  g2 : h * ∑' (n : ℤ), ga (↑n * h) ≤ 7
  have hs := (ga_sum2 hh hq hC (f := fun n => f (n.1 * h) (n.2 * h)) fun n => hb _ _).1
  --> hs : Summable fun n => f (↑n.1 * h) (↑n.2 * h)
  have hi : Integrable (fun p : ℝ × ℝ => f p.1 p.2) (volume.prod volume) :=
    ((ga_int.mul_prod ga_int).const_mul C).mono' hc.aestronglyMeasurable (.of_forall fun p => hb _ _)
  have hcy : ∀ x, Continuous (f x) := fun x => hc.comp (Continuous.prodMk_right x)
  have hsw : HasSum (fun n : ℤ => ∫ y, f (n * h) y) (∫ y, ∑' n : ℤ, f (n * h) y) := by
    refine hasSum_integral_of_dominated_convergence (fun (n : ℤ) y => C * ga (n * h) * ga y)
      (fun n => (hcy _).aestronglyMeasurable) (fun n => .of_forall (hy _).bound)
      (.of_forall fun y => (g1.mul_left C).mul_right _) ?_ (.of_forall fun y => ((hx y).rule hh hq).1.hasSum)
    --> ⊢ Integrable (fun a => ∑' (n : ℤ), C * ga (↑n * h) * ga a) volume
    simp only [tsum_mul_right]
    --> ⊢ Integrable (fun a => (∑' (x : ℤ), C * ga (↑x * h)) * ga a) volume
    exact ga_int.const_mul _
  have hit : Integrable fun y => ∑' n : ℤ, f (n * h) y := by
    refine ((ga_int.const_mul C).mul_const (∑' n : ℤ, ga (n * h))).mono' ?_
      (.of_forall fun y => tsum_of_norm_bounded (g1.hasSum.mul_left _) fun n => (hx y).bound _)
    --> ⊢ AEStronglyMeasurable (fun y => ∑' (n : ℤ), f (↑n * h) y) volume
    refine (continuous_tsum (fun n => hcy _) (g1.mul_left C) fun n y => ((hy _).bound y).trans ?_).aestronglyMeasurable
    --> n : ℤ;  y : ℝ  ⊢ C * ga (↑n * h) * ga y ≤ C * ga (↑n * h)
    exact mul_le_of_le_one_right (mul_nonneg hC (ga_pos _).le) (Real.exp_le_one_iff.2 (by nlinarith [sq_nonneg y]))
  have e1 : ‖h * ∑' n : ℤ × ℤ, f (n.1 * h) (n.2 * h) - ∫ y, ∑' n : ℤ, f (n * h) y‖
      ≤ 12.5 * C * decay h * ∑' n : ℤ, ga (n * h) := by
    rw [hs.tsum_prod]
    --> ⊢ ‖h * ∑' (b : ℤ) (c : ℤ), f (↑(b, c).1 * h) (↑(b, c).2 * h) - ∫ (y : ℝ), ∑' (n : ℤ), f (↑n * h) y‖ ≤ …
    exact ((hs.prod.hasSum.mul_left h).sub hsw).norm_le_of_bounded (g1.hasSum.mul_left (12.5 * C * decay h)) fun n =>
      ((hy (n * h)).rule hh hq).2.trans (by linarith)
  have e2 : ‖h * (∫ y, ∑' n : ℤ, f (n * h) y) - ∫ p : ℝ × ℝ, f p.1 p.2‖ ≤ 12.5 * C * decay h * 6 := by
    rw [Measure.volume_eq_prod, integral_prod_symm _ hi, ← integral_const_mul,
      ← integral_sub (hit.const_mul h) hi.integral_prod_right]
    --> ⊢ ‖∫ (a : ℝ), h * ∑' (n : ℤ), f (↑n * h) a - ∫ (x : ℝ), f (x, a).1 (x, a).2‖ ≤ 12.5 * C * decay h * 6
    refine (norm_integral_le_of_norm_le (ga_int.const_mul (12.5 * C * decay h))
      (.of_forall fun y => ((hx y).rule hh hq).2.trans (by linarith))).trans ?_
    --> ⊢ ∫ (x : ℝ), 12.5 * C * decay h * ga x ≤ 12.5 * C * decay h * 6
    grw [integral_const_mul, ga_integral]
  refine ⟨hs, ?_⟩
  --> ⊢ |h ^ 2 * ∑' (n : ℤ × ℤ), f (↑n.1 * h) (↑n.2 * h) - ∫ (p : ℝ × ℝ), f p.1 p.2| ≤ 162.5 * C * decay h
  have e3 := mul_le_mul_of_nonneg_left g2 (show 0 ≤ 12.5 * C * decay h by positivity)
  --> e3 : 12.5 * C * decay h * (h * ∑' (n : ℤ), ga (↑n * h)) ≤ 12.5 * C * decay h * 7
  rw [Real.norm_eq_abs, abs_le] at e1 e2
  --> e1 : -(12.5 * C * decay h * ∑' (n : ℤ), ga (↑n * h)) ≤ … ∧ h * ∑' (n : ℤ × ℤ), f (↑n.1 * h) (↑n.2 * h) - ∫ (y : ℝ), ∑' (n : ℤ), f (↑n * h) y ≤ …
  --> e2 : -(12.5 * C * decay h * 6) ≤ … ∧ (h * ∫ (y : ℝ), ∑' (n : ℤ), f (↑n * h) y) - ∫ (p : ℝ × ℝ), f p.1 p.2 ≤ 12.5 * C * decay h * 6
  rw [abs_le]
  --> ⊢ -(162.5 * C * decay h) ≤ … ∧ h ^ 2 * ∑' (n : ℤ × ℤ), f (↑n.1 * h) (↑n.2 * h) - ∫ (p : ℝ × ℝ), f p.1 p.2 ≤ 162.5 * C * decay h
  constructor <;> nlinarith [mul_le_mul_of_nonneg_left e1.1 hh.le, mul_le_mul_of_nonneg_left e1.2 hh.le]

end Gap
end

/-! Bounds for the potential and the window at complex points. -/
noncomputable section
namespace Gap
open Finset
open Numerics (U Ux Uy Uxx Uyy ex qf qx qy qa qb qc cx cy amp wells Q tau win g1 g2 K mu c0 c1 cap slant)

def qxC (n : ℕ) (z w : ℂ) : ℂ := (2 * qa n : ℝ) * (z - cx n) + qb n * (w - cy n)
def qyC (n : ℕ) (z w : ℂ) : ℂ := qb n * (z - cx n) + (2 * qc n : ℝ) * (w - cy n)
def exC (n : ℕ) (z w : ℂ) : ℂ :=
  amp n * Complex.exp (qa n * (z - cx n) ^ 2 + qb n * (z - cx n) * (w - cy n) + qc n * (w - cy n) ^ 2)
def UxC (z w : ℂ) : ℂ := ∑ n ∈ range 4, exC n z w * qxC n z w
def UyC (z w : ℂ) : ℂ := ∑ n ∈ range 4, exC n z w * qyC n z w
def UxxC (z w : ℂ) : ℂ := ∑ n ∈ range 4, exC n z w * (qxC n z w ^ 2 + 2 * qa n)
def UyyC (z w : ℂ) : ℂ := ∑ n ∈ range 4, exC n z w * (qyC n z w ^ 2 + 2 * qc n)
def QC (z w : ℂ) : ℂ := (7 * z * z + 6 * z * w + 7 * w * w) / 10
def winC (z w : ℂ) : ℂ := Complex.exp (-tau * QC z w ^ 4)
def g1C (z w : ℂ) : ℂ := -tau * (4 * QC z w ^ 3 * qxC 0 z w)
def g2C (z w : ℂ) : ℂ := -tau * (12 * QC z w ^ 2 * qxC 0 z w ^ 2 + 28 / 5 * QC z w ^ 3)

/-- The residual, where `s a b` stands for a derivative of the interpolant. -/
def resC (s : ℕ → ℕ → ℂ) (z w : ℂ) : ℂ := winC z w *
  ((UxC z w ^ 2 + UyC z w ^ 2 - UxxC z w - UyyC z w - mu) * s 0 0
    - (s 2 0 + 2 * g1C z w * s 1 0 + (g2C z w + g1C z w ^ 2) * s 0 0)
    - (s 0 2 + 2 * g1C w z * s 0 1 + (g2C w z + g1C w z ^ 2) * s 0 0))

section
variable (x y : ℝ)
lemma UxC_real : UxC x y = Ux x y := by simp [UxC, Ux, exC, ex, qxC, qx, qf]
lemma UyC_real : UyC x y = Uy x y := by simp [UyC, Uy, exC, ex, qyC, qy, qf]
lemma UxxC_real : UxxC x y = Uxx x y := by simp [UxxC, Uxx, exC, ex, qxC, qx, qf]
lemma UyyC_real : UyyC x y = Uyy x y := by simp [UyyC, Uyy, exC, ex, qyC, qy, qf]
lemma winC_real : winC x y = win x y := by simp [winC, win, QC, Q]
lemma qxC_real : qxC 0 x y = (14 * x + 6 * y) / 10 := by norm_num [qxC, qa, qb, cx, cy]; /-> ⊢ 7 / 5 * ↑x + 3 / 5 * ↑y = (14 * ↑x + 6 * ↑y) / 10 -/ ring
lemma g1C_real : g1C x y = g1 x y := by simp only [g1C, g1, QC, qxC_real]; push_cast; /-> ⊢ -↑tau * (4 * ((7 * ↑x * ↑x + 6 * ↑x * ↑y + 7 * ↑y * ↑y) / 10) ^ 3 * ((14 * ↑x + 6 * ↑y) / 10)) = -↑tau * (7 * ↑x * ↑x + 6 * ↑x * ↑y + 7 * ↑y * ↑y) ^ 3 * (14 * ↑x + 6 * ↑y) / 2500 -/ ring
lemma g2C_real : g2C x y = g2 x y := by simp only [g2C, g2, QC, qxC_real]; push_cast; ring
lemma Q_symm : Q y x = Q x y := by unfold Q; /-> ⊢ (7 * y * y + 6 * y * x + 7 * x * x) / 10 = (7 * x * x + 6 * x * y + 7 * y * y) / 10 -/ ring
lemma win_symm : win y x = win x y := by rw [win, win, Q_symm]
lemma Q_ge : 0.4 * (x ^ 2 + y ^ 2) ≤ Q x y := by unfold Q; /-> ⊢ 0.4 * (x ^ 2 + y ^ 2) ≤ (7 * x * x + 6 * x * y + 7 * y * y) / 10 -/ linarith [sq_nonneg (x + y)]
lemma Q_nonneg : 0 ≤ Q x y := le_trans (by positivity) (Q_ge x y)
end

def Near (z w : ℂ) : Prop := |z.im| + |w.im| ≤ 0.45
def EQ (z w : ℂ) : ℝ := Real.exp (Q z.re w.re / 8)

lemma EQ_ge (z w : ℂ) : Q z.re w.re / 8 + 1 ≤ EQ z w := Real.add_one_le_exp _
lemma EQ_one (z w : ℂ) : 1 ≤ EQ z w := by linarith [EQ_ge z w, Q_nonneg z.re w.re]
lemma near_real (x y : ℝ) : Near x y := by norm_num [Near]

section
variable {z w : ℂ} (h : Near z w)
include h

lemma Near.symm : Near w z := by unfold Near at *; /-> h : |z.im| + |w.im| ≤ 0.45  ⊢ |w.im| + |z.im| ≤ 0.45 -/ linarith

lemma Near.sq : z.im ^ 2 + 2 * |z.im * w.im| + w.im ^ 2 ≤ 0.2025 := by
  have := pow_le_pow_left₀ (by positivity) h 2
  --> this : (|z.im| + |w.im|) ^ 2 ≤ 0.45 ^ 2
  rw [abs_mul]; /-> ⊢ z.im ^ 2 + 2 * (|z.im| * |w.im|) + w.im ^ 2 ≤ 0.2025 -/ linarith [sq_abs z.im, sq_abs w.im]

lemma Near.Qim : Q z.im w.im ≤ 0.14175 := by
  unfold Q; /-> ⊢ (7 * z.im * z.im + 6 * z.im * w.im + 7 * w.im * w.im) / 10 ≤ 0.14175 -/ linarith [h.sq, le_abs_self (z.im * w.im), abs_nonneg (z.im * w.im)]

lemma Near.qx0 : ‖qxC 0 z w‖ ^ 2 ≤ 2.8 * (Q z.re w.re + 0.15) := by
  have := h.Qim
  --> this : Q z.im w.im ≤ 0.14175
  rw [Complex.sq_norm, Complex.normSq_apply]
  --> ⊢ (qxC 0 z w).re * (qxC 0 z w).re + (qxC 0 z w).im * (qxC 0 z w).im ≤ 2.8 * (Q z.re w.re + 0.15)
  norm_num [qxC, qa, qb, cx, cy, Q] at this ⊢
  --> this : (7 * z.im * z.im + 6 * z.im * w.im + 7 * w.im * w.im) / 10 ≤ 567 / 4000
  --> ⊢ (7 / 5 * z.re + 3 / 5 * w.re) * (7 / 5 * z.re + 3 / 5 * w.re) + (7 / 5 * z.im + 3 / 5 * w.im) * (7 / 5 * z.im + 3 / 5 * w.im) ≤ 14 / 5 * ((7 * z.re * z.re + 6 * z.re * w.re + 7 * w.re * w.re) / 10 + 3 / 20)
  linarith [sq_nonneg w.re, sq_nonneg w.im]

lemma Near.potential {G : ℕ → ℂ} {c : ℕ → ℝ} (h0 : ‖G 0‖ ^ 2 ≤ 2.8 * (Q z.re w.re + 0.15))
    (h1 : ∀ n, n ≠ 0 → (G n).re ^ 2 ≤ 48 * -qf n z.re w.re) (h2 : ∀ n, |(G n).im| ≤ 9) (h3 : ∀ n, |c n| ≤ 10) (h4 : c 0 = 0.7) :
    ‖∑ n ∈ range 4, exC n z w * G n‖ ^ 2 + ‖∑ n ∈ range 4, exC n z w * (G n ^ 2 + 2 * c n)‖ ≤
      10368 * wells ^ 2 + 1032 * wells + 25000 * amp 0 + (18 * amp 0 ^ 2 + amp 0 / 20) * EQ z w ^ 17 := by
  have e : ∀ n, ‖exC n z w‖ = |amp n| * (Real.exp (qf n z.re w.re) *
      Real.exp (-(qa n * z.im ^ 2 + qb n * (z.im * w.im) + qc n * w.im ^ 2))) := fun n => by
    --> n : ℕ
    --> ⊢ ‖exC n z w‖ = |amp n| * (Real.exp (qf n z.re w.re) * Real.exp (-(qa n * z.im ^ 2 + qb n * (z.im * w.im) + qc n * w.im ^ 2)))
    rw [exC, norm_mul, Complex.norm_real, Complex.norm_exp, ← Real.exp_add, qf]
    --> ⊢ ‖amp n‖ * Real.exp (↑(qa n) * (z - ↑(cx n)) ^ 2 + ↑(qb n) * (z - ↑(cx n)) * (w - ↑(cy n)) + ↑(qc n) * (w - ↑(cy n)) ^ 2).re = |amp n| * Real.exp (qa n * (z.re - cx n) ^ 2 + qb n * (z.re - cx n) * (w.re - cy n) + qc n * (w.re - cy n) ^ 2 + -…)
    congr 2; simp [_root_.sq]; /-> ⊢ qa n * ((z.re - cx n) * (z.re - cx n) - z.im * z.im) + (… - qb n * z.im * w.im) + qc n * ((w.re - cy n) * (w.re - cy n) - w.im * w.im) = qa n * ((z.re - cx n) * (z.re - cx n)) + qb n * (z.re - cx n) * (w.re - cy n) + qc n * ((w.re - cy n) * (w.re - cy n)) + (-(qc n * (w.im * w.im)) + (-(qb n * (z.im * w.im)) + -(qa n * (z.im * z.im)))) -/ ring
  have e8 : ∀ n, ‖exC n z w‖ ≤ |amp n| * (Real.exp (qf n z.re w.re) * 8) := fun n => by
    --> n : ℕ  ⊢ ‖exC n z w‖ ≤ |amp n| * (Real.exp (qf n z.re w.re) * 8)
    obtain ⟨a, b, c⟩ := coef_le n
    --> h3 : ∀ (n : ℕ), |c✝ n| ≤ 10;  h4 : c✝ 0 = 0.7;  a : |qa n| ≤ 10;  b : |qb n| ≤ 20;  c : |qc n| ≤ 10
    rw [e]; gcongr _ * (_ * ?_)
    --> ⊢ Real.exp (-(qa n * z.im ^ 2 + qb n * (z.im * w.im) + qc n * w.im ^ 2)) ≤ 8
    rw [← Real.le_log_iff_exp_le (by norm_num), show (8 : ℝ) = 2 ^ 3 by norm_num, Real.log_pow]
    --> ⊢ -(qa n * z.im ^ 2 + qb n * (z.im * w.im) + qc n * w.im ^ 2) ≤ ↑3 * Real.log 2
    grw [neg_le_abs, abs_add_three, abs_mul, abs_mul, abs_mul (qc n), a, b, c, abs_sq, abs_sq]
    --> ⊢ 10 * z.im ^ 2 + 20 * |z.im * w.im| + 10 * w.im ^ 2 ≤ ↑3 * Real.log 2
    push_cast; /-> ⊢ 10 * z.im ^ 2 + 20 * |z.im * w.im| + 10 * w.im ^ 2 ≤ 3 * Real.log 2 -/ linarith [h.sq, Real.log_two_gt_d9]
  have A0 := amp_pos
  --> A0 : 0 < amp 0
  have E1 := EQ_one z w
  --> E1 : 1 ≤ EQ z w
  have e0 : ‖exC 0 z w‖ ≤ amp 0 * EQ z w ^ 8 := by
    rw [e, abs_of_pos A0, EQ, ← Real.exp_nat_mul, ← Real.exp_add, qf_wall]; gcongr
    --> ⊢ 0.7 * z.re ^ 2 + 0.6 * z.re * w.re + 0.7 * w.re ^ 2 + -(qa 0 * z.im ^ 2 + qb 0 * (z.im * w.im) + qc 0 * w.im ^ 2) ≤ ↑8 * (Q z.re w.re / 8)
    have := Q_nonneg z.im w.im
    --> this : 0 ≤ Q z.im w.im
    norm_num [qa, qb, qc, Q] at this ⊢; /-> this : 0 ≤ (7 * z.im * z.im + 6 * z.im * w.im + 7 * w.im * w.im) / 10  ⊢ 7 / 10 * z.re ^ 2 + 3 / 5 * z.re * w.re + 7 / 10 * w.re ^ 2 + (-(7 / 10 * w.im ^ 2) + (-(3 / 5 * (z.im * w.im)) + -(7 / 10 * z.im ^ 2))) ≤ 8 * ((7 * z.re * z.re + 6 * z.re * w.re + 7 * w.re * w.re) / 10 / 8) -/ linarith
  have G0 : ‖G 0‖ ^ 2 ≤ 9 * EQ z w := by
    have q := Q_nonneg z.re w.re
    --> q : 0 ≤ Q z.re w.re
    have : 2.7 * (Q z.re w.re / 8) ≤ EQ z w := by
      rw [EQ, show Real.exp (Q z.re w.re / 8) = Real.exp 1 * Real.exp (Q z.re w.re / 8 - 1) by simp [← Real.exp_add]]
      --> ⊢ 2.7 * (Q z.re w.re / 8) ≤ Real.exp 1 * Real.exp (Q z.re w.re / 8 - 1)
      gcongr
      --> ⊢ 2.7 ≤ Real.exp 1
      · linarith [Real.exp_one_gt_d9]
      --> ⊢ Q z.re w.re / 8 ≤ Real.exp (Q z.re w.re / 8 - 1)
      · linarith [Real.add_one_le_exp (Q z.re w.re / 8 - 1)]
    linarith
  have A := wells_sum (f := fun n => exC n z w * G n) (c := 72) fun n hn => by
    --> n : ℕ;  hn : n ≠ 0  ⊢ ‖exC n z w * G n‖ ≤ |amp n| * 72
    have : ‖G n‖ ^ 2 ≤ (G n).re ^ 2 + 81 := by
      rw [Complex.sq_norm, Complex.normSq_apply]; /-> ⊢ (G n).re * (G n).re + (G n).im * (G n).im ≤ (G n).re ^ 2 + 81 -/ nlinarith [abs_le.1 (h2 n)]
    have : ‖G n‖ ≤ 9 / 48 * ((G n).re ^ 2 + 48) := by linarith [sq_nonneg (‖G n‖ - 9), sq_nonneg (G n).re]
    grw [norm_mul, e8, mul_assoc, this]
    --> ⊢ |amp n| * (Real.exp (qf n z.re w.re) * 8 * (9 / 48 * ((G n).re ^ 2 + 48))) ≤ |amp n| * 72
    gcongr _ * ?_
    --> ⊢ Real.exp (qf n z.re w.re) * 8 * (9 / 48 * ((G n).re ^ 2 + 48)) ≤ 72
    linarith [(well_bounds (h1 n hn)).2]
  --> A : ‖exC 1 z w * G 1 + exC 2 z w * G 2 + exC 3 z w * G 3‖ ≤ wells * 72
  have two : ∀ n, ‖G n ^ 2 + 2 * c n‖ ≤ ‖G n‖ ^ 2 + 2 * |c n| := fun n => by grw [norm_add_le]; /-> n : ℕ  ⊢ ‖G n ^ 2‖ + ‖2 * ↑(c n)‖ ≤ ‖G n‖ ^ 2 + 2 * |c n| -/ simp
  have B := wells_sum (f := fun n => exC n z w * (G n ^ 2 + 2 * c n)) (c := 1032) fun n hn => by
    --> n : ℕ;  hn : n ≠ 0  ⊢ ‖exC n z w * (G n ^ 2 + 2 * ↑(c n))‖ ≤ |amp n| * 1032
    have : ‖G n‖ ^ 2 ≤ (G n).re ^ 2 + 81 := by
      rw [Complex.sq_norm, Complex.normSq_apply]; nlinarith [abs_le.1 (h2 n)]
    grw [norm_mul, e8, mul_assoc, two, this, h3]
    --> ⊢ |amp n| * (Real.exp (qf n z.re w.re) * 8 * ((G n).re ^ 2 + 81 + 2 * 10)) ≤ |amp n| * 1032
    gcongr _ * ?_
    --> ⊢ Real.exp (qf n z.re w.re) * 8 * ((G n).re ^ 2 + 81 + 2 * 10) ≤ 1032
    linarith [(well_bounds (h1 n hn)).2, Real.exp_le_one_iff.2 (qf_nonpos hn z.re w.re)]
  --> B : ‖exC 1 z w * (G 1 ^ 2 + 2 * ↑(c 1)) + exC 2 z w * (G 2 ^ 2 + 2 * ↑(c 2)) + exC 3 z w * (G 3 ^ 2 + 2 * ↑(c 3))‖ ≤ wells * 1032
  have A1 : ‖exC 0 z w * G 0‖ ^ 2 ≤ 9 * amp 0 ^ 2 * EQ z w ^ 17 := by grw [norm_mul, mul_pow, e0, G0]; /-> ⊢ (amp 0 * EQ z w ^ 8) ^ 2 * (9 * EQ z w) ≤ 9 * amp 0 ^ 2 * EQ z w ^ 17 -/ linarith
  have B1 : ‖exC 0 z w * (G 0 ^ 2 + 2 * c 0)‖ ≤ amp 0 * (25000 + EQ z w ^ 17 / 20) := by
    have : ‖G 0‖ ^ 2 + 2 * |c 0| ≤ 11 * EQ z w := by rw [h4, abs_of_pos (by norm_num)]; /-> ⊢ ‖G 0‖ ^ 2 + 2 * 0.7 ≤ 11 * EQ z w -/ linarith
    have p : 11 * EQ z w ^ 9 ≤ 25000 + EQ z w ^ 17 / 20 := by
      have p9 : 0 ≤ EQ z w ^ 9 := by positivity
      rcases le_total (EQ z w) 2 with l | l
      --> l : EQ z w ≤ 2
      · linarith [pow_le_pow_left₀ (by positivity) l 9, show 0 ≤ EQ z w ^ 17 by positivity]
      --> l : 2 ≤ EQ z w
      · linarith [mul_le_mul_of_nonneg_left (pow_le_pow_left₀ (by positivity) l 8) p9]
    grw [norm_mul, e0, two, this, ← p]; /-> ⊢ amp 0 * EQ z w ^ 8 * (11 * EQ z w) ≤ amp 0 * (11 * EQ z w ^ 9) -/ linarith
  have four : ∀ f : ℕ → ℂ, ∑ n ∈ range 4, f n = f 0 + (f 1 + f 2 + f 3) := fun f => by simp [sum_range_succ]; /-> f : ℕ → ℂ  ⊢ f 0 + f 1 + f 2 + f 3 = f 0 + (f 1 + f 2 + f 3) -/ ring
  rw [four, four]
  --> ⊢ ‖exC 0 z w * G 0 + (exC 1 z w * G 1 + exC 2 z w * G 2 + exC 3 z w * G 3)‖ ^ 2 + ‖exC 0 z w * (G 0 ^ 2 + 2 * ↑(c 0)) + (exC 1 z w * (G 1 ^ 2 + 2 * ↑(c 1)) + exC 2 z w * (G 2 ^ 2 + 2 * ↑(c 2)) + exC 3 z w * (G 3 ^ 2 + 2 * ↑(c 3)))‖ ≤ …
  grw [norm_add_le (exC 0 z w * G 0), norm_add_le (exC 0 z w * _), A, B, B1]
  --> ⊢ (‖exC 0 z w * G 0‖ + wells * 72) ^ 2 + (amp 0 * (25000 + EQ z w ^ 17 / 20) + wells * 1032) ≤ …
  linarith [sq_nonneg (‖exC 0 z w * G 0‖ - wells * 72)]

lemma Near.QC : ∃ c : ℝ, 0 ≤ c ∧ c ≤ 0.14175 ∧ (QC z w).re = Q z.re w.re - c ∧ (QC z w).im ^ 2 ≤ 4 * Q z.re w.re * c := by
  refine ⟨_, Q_nonneg _ _, h.Qim, ?_, ?_⟩
  --> ⊢ (Gap.QC z w).re = Q z.re w.re - Q z.im w.im
  · simp [Gap.QC, Q]; /-> ⊢ (7 * z.re * z.re - 7 * z.im * z.im + (6 * z.re * w.re - 6 * z.im * w.im) + (7 * w.re * w.re - 7 * w.im * w.im)) / 10 = (7 * z.re * z.re + 6 * z.re * w.re + 7 * w.re * w.re) / 10 - (7 * z.im * z.im + 6 * z.im * w.im + 7 * w.im * w.im) / 10 -/ ring
  --> ⊢ (Gap.QC z w).im ^ 2 ≤ 4 * Q z.re w.re * Q z.im w.im
  · simp [Gap.QC, Q]; /-> ⊢ ((7 * z.re * z.im + 7 * z.im * z.re + (6 * z.re * w.im + 6 * z.im * w.re) + (7 * w.re * w.im + 7 * w.im * w.re)) / 10) ^ 2 ≤ 4 * ((7 * z.re * z.re + 6 * z.re * w.re + 7 * w.re * w.re) / 10) * ((7 * z.im * z.im + 6 * z.im * w.im + 7 * w.im * w.im) / 10) -/ linarith [sq_nonneg (z.re * w.im - z.im * w.re)]

lemma Near.window (t : 0 < tau) : ‖g1C z w‖ ^ 2 ≤ 45 * tau ^ 2 * (Q z.re w.re + 0.15) ^ 7 ∧
    ‖g2C z w‖ ≤ 40 * tau * (Q z.re w.re + 0.15) ^ 3 := by
  have q := Q_nonneg z.re w.re
  --> q : 0 ≤ Q z.re w.re
  have a : ‖Gap.QC z w‖ ≤ Q z.re w.re + 0.15 := by
    obtain ⟨c, c0, c1, r, i⟩ := h.QC
    --> c : ℝ;  c0 : 0 ≤ c;  c1 : c ≤ 0.14175;  r : (Gap.QC z w).re = Q z.re w.re - c
    --> i : (Gap.QC z w).im ^ 2 ≤ 4 * Q z.re w.re * c
    refine le_trans (b := Q z.re w.re + c) (le_of_sq_le_sq ?_ (by positivity)) (by linarith)
    --> ⊢ ‖Gap.QC z w‖ ^ 2 ≤ (Q z.re w.re + c) ^ 2
    rw [Complex.sq_norm, Complex.normSq_apply, r]; /-> ⊢ (Q z.re w.re - c) * (Q z.re w.re - c) + (Gap.QC z w).im * (Gap.QC z w).im ≤ (Q z.re w.re + c) ^ 2 -/ linarith
  have b := h.qx0
  --> b : ‖qxC 0 z w‖ ^ 2 ≤ 2.8 * (Q z.re w.re + 0.15)
  have Z0 : 0 < Q z.re w.re + 0.15 := by positivity
  generalize Q z.re w.re + 0.15 = Z at *
  --> Z : ℝ;  a : ‖Gap.QC z w‖ ≤ Z;  b : ‖qxC 0 z w‖ ^ 2 ≤ 2.8 * Z;  Z0 : 0 < Z
  --> ⊢ ‖g1C z w‖ ^ 2 ≤ 45 * tau ^ 2 * Z ^ 7 ∧ ‖g2C z w‖ ≤ 40 * tau * Z ^ 3
  constructor
  --> ⊢ ‖g1C z w‖ ^ 2 ≤ 45 * tau ^ 2 * Z ^ 7
  · simp only [g1C, norm_mul, norm_neg, norm_pow, Complex.norm_real, Real.norm_of_nonneg t.le, Complex.norm_ofNat, mul_pow]
    --> ⊢ tau ^ 2 * (4 ^ 2 * (‖Gap.QC z w‖ ^ 3) ^ 2 * ‖qxC 0 z w‖ ^ 2) ≤ 45 * tau ^ 2 * Z ^ 7
    grw [a, b]; /-> ⊢ tau ^ 2 * (4 ^ 2 * (Z ^ 3) ^ 2 * (2.8 * Z)) ≤ 45 * tau ^ 2 * Z ^ 7 -/ linarith [show 0 ≤ tau ^ 2 * Z ^ 7 by positivity]
  --> ⊢ ‖g2C z w‖ ≤ 40 * tau * Z ^ 3
  · grw [g2C, norm_mul, norm_add_le]
    --> ⊢ ‖-↑tau‖ * (‖12 * Gap.QC z w ^ 2 * qxC 0 z w ^ 2‖ + ‖28 / 5 * Gap.QC z w ^ 3‖) ≤ 40 * tau * Z ^ 3
    simp only [norm_mul, norm_div, norm_neg, norm_pow, Complex.norm_real, Real.norm_of_nonneg t.le, Complex.norm_ofNat]
    --> ⊢ tau * (12 * ‖Gap.QC z w‖ ^ 2 * ‖qxC 0 z w‖ ^ 2 + 28 / 5 * ‖Gap.QC z w‖ ^ 3) ≤ 40 * tau * Z ^ 3
    grw [a, b]; /-> ⊢ tau * (12 * Z ^ 2 * (2.8 * Z) + 28 / 5 * Z ^ 3) ≤ 40 * tau * Z ^ 3 -/ linarith [show 0 ≤ tau * Z ^ 3 by positivity]

lemma Near.window' (t : 0 < tau) : 2 * ‖g1C z w‖ ^ 2 + ‖g2C z w‖ ≤ (32768 * tau ^ 2 + 864 * tau) * EQ z w ^ 17 := by
  have q := Q_nonneg z.re w.re
  --> q : 0 ≤ Q z.re w.re
  have E1 := EQ_one z w
  --> E1 : 1 ≤ EQ z w
  have Z : Q z.re w.re + 0.15 ≤ 2.1 * EQ z w ^ 2 := by grw [← EQ_ge]; /-> ⊢ Q z.re w.re + 0.15 ≤ 2.1 * (Q z.re w.re / 8 + 1) ^ 2 -/ nlinarith [sq_nonneg (Q z.re w.re - 7.2)]
  grw [(h.window t).1, (h.window t).2, Z]
  --> ⊢ 2 * (45 * tau ^ 2 * (2.1 * EQ z w ^ 2) ^ 7) + 40 * tau * (2.1 * EQ z w ^ 2) ^ 3 ≤ …
  linarith [mul_le_mul_of_nonneg_left (pow_le_pow_right₀ E1 (show 14 ≤ 17 by norm_num)) (sq_nonneg tau),
    mul_le_mul_of_nonneg_left (pow_le_pow_right₀ E1 (show 6 ≤ 17 by norm_num)) t.le,
    show 0 ≤ tau ^ 2 * EQ z w ^ 17 by positivity, show 0 ≤ tau * EQ z w ^ 17 by positivity]

lemma Near.master (t : 0 < tau) : ‖UxC z w‖ ^ 2 + ‖UyC z w‖ ^ 2 + ‖UxxC z w‖ + ‖UyyC z w‖ + 2 * ‖g1C z w‖ ^ 2 + ‖g2C z w‖ +
    2 * ‖g1C w z‖ ^ 2 + ‖g2C w z‖ + 4 * K ^ 2 + mu + 1 ≤ c0 + c1 * EQ z w ^ 17 := by
  have im : ∀ a b : ℝ, |a| ≤ 20 → |b| ≤ 20 → |a * z.im + b * w.im| ≤ 9 := fun a b ha hb => by
    --> a b : ℝ;  ha : |a| ≤ 20;  hb : |b| ≤ 20  ⊢ |a * z.im + b * w.im| ≤ 9
    grw [abs_add_le, abs_mul, abs_mul, ha, hb]; unfold Near at h; /-> h : |z.im| + |w.im| ≤ 0.45  ⊢ 20 * |z.im| + 20 * |w.im| ≤ 9 -/ linarith
  have X := h.potential (G := (qxC · z w)) (c := qa) h.qx0
    (fun n hn => by
      --> n : ℕ;  hn : n ≠ 0  ⊢ (qxC n z w).re ^ 2 ≤ 48 * -qf n z.re w.re
      rw [show (qxC n z w).re = qx n z.re w.re by simp [qxC, qx]]
      --> ⊢ qx n z.re w.re ^ 2 ≤ 48 * -qf n z.re w.re
      linarith [qf_well hn z.re w.re, sq_nonneg (qy n z.re w.re)])
    (fun n => by simpa [qxC] using im (2 * qa n) (qb n) (by grw [abs_mul, (coef_le n).1]; norm_num) (coef_le n).2.1)
    (fun n => (coef_le n).1) (by simp [qa])
  --> X : ‖∑ n ∈ range 4, exC n z w * qxC n z w‖ ^ 2 + ‖∑ n ∈ range 4, exC n z w * (qxC n z w ^ 2 + 2 * ↑(qa n))‖ ≤ 10368 * wells ^ 2 + 1032 * wells + 25000 * amp 0 + (18 * amp 0 ^ 2 + amp 0 / 20) * EQ z w ^ 17
  have Y := h.potential (G := (qyC · z w)) (c := qc)
    (by rw [show qyC 0 z w = qxC 0 w z by simp [qxC, qyC, qa, qc, cx, cy, add_comm], Q_symm]; /-> ⊢ ‖qxC 0 w z‖ ^ 2 ≤ 2.8 * (Q w.re z.re + 0.15) -/ exact h.symm.qx0)
    (fun n hn => by
      --> n : ℕ;  hn : n ≠ 0  ⊢ (qyC n z w).re ^ 2 ≤ 48 * -qf n z.re w.re
      rw [show (qyC n z w).re = qy n z.re w.re by simp [qyC, qy]]
      --> ⊢ qy n z.re w.re ^ 2 ≤ 48 * -qf n z.re w.re
      linarith [qf_well hn z.re w.re, sq_nonneg (qx n z.re w.re)])
    (fun n => by simpa [qyC] using im (qb n) (2 * qc n) (coef_le n).2.1 (by grw [abs_mul, (coef_le n).2.2]; /-> n : ℕ  ⊢ |2| * 10 ≤ 20 -/ norm_num))
    (fun n => (coef_le n).2.2) (by simp [qc])
  --> Y : ‖∑ n ∈ range 4, exC n z w * qyC n z w‖ ^ 2 + ‖∑ n ∈ range 4, exC n z w * (qyC n z w ^ 2 + 2 * ↑(qc n))‖ ≤ 10368 * wells ^ 2 + 1032 * wells + 25000 * amp 0 + (18 * amp 0 ^ 2 + amp 0 / 20) * EQ z w ^ 17
  have a := h.window' t
  --> a : 2 * ‖g1C z w‖ ^ 2 + ‖g2C z w‖ ≤ (32768 * tau ^ 2 + 864 * tau) * EQ z w ^ 17
  have b := h.symm.window' t
  --> b : 2 * ‖g1C w z‖ ^ 2 + ‖g2C w z‖ ≤ (32768 * tau ^ 2 + 864 * tau) * EQ w z ^ 17
  rw [show EQ w z = EQ z w by rw [EQ, EQ, Q_symm]] at b
  --> b : 2 * ‖g1C w z‖ ^ 2 + ‖g2C w z‖ ≤ (32768 * tau ^ 2 + 864 * tau) * EQ z w ^ 17
  unfold UxC UyC UxxC UyyC c0 c1
  linarith

lemma Near.win (t : 0 < tau) {g q low : ℝ} (q3 : 3 ≤ q) (hg : g ≤ slant q) (hl : low ≤ Q z.re w.re) :
    ‖winC z w‖ * Real.exp (g * Q z.re w.re) ≤ cap g q low := by
  obtain ⟨c, c0, c1, r, i⟩ := h.QC
  --> c : ℝ;  c0 : 0 ≤ c;  c1 : c ≤ 0.14175;  r : (Gap.QC z w).re = Q z.re w.re - c
  --> i : (Gap.QC z w).im ^ 2 ≤ 4 * Q z.re w.re * c
  have q0 := Q_nonneg z.re w.re
  --> q0 : 0 ≤ Q z.re w.re
  generalize Q z.re w.re = u at *
  --> u : ℝ;  hl : low ≤ u;  r : (Gap.QC z w).re = u - c;  i : (Gap.QC z w).im ^ 2 ≤ 4 * u * c;  q0 : 0 ≤ u
  --> ⊢ ‖winC z w‖ * Real.exp (g * u) ≤ cap g q low
  have a : u ^ 4 - 4 * u ^ 3 - 1 ≤ (Gap.QC z w ^ 4).re := by
    rw [show (Gap.QC z w ^ 4).re = (Gap.QC z w).re ^ 4 - 6 * (Gap.QC z w).re ^ 2 * (Gap.QC z w).im ^ 2 + ((Gap.QC z w).im ^ 2) ^ 2 by
      simp [pow_succ]; ring, r]
    --> ⊢ u ^ 4 - 4 * u ^ 3 - 1 ≤ (u - c) ^ 4 - 6 * (u - c) ^ 2 * (Gap.QC z w).im ^ 2 + ((Gap.QC z w).im ^ 2) ^ 2
    linarith [mul_le_mul_of_nonneg_left i (sq_nonneg (u - c)), sq_nonneg ((Gap.QC z w).im ^ 2),
      mul_le_mul_of_nonneg_left c1 (pow_nonneg q0 3), pow_nonneg q0 3, sq_nonneg (c * (7 * u - 2 * c)), sq_nonneg (c * u),
      pow_le_pow_left₀ c0 c1 4]
  have b : 0 ≤ (u - q) ^ 2 * (u ^ 2 + (2 * q - 4) * u + 3 * q ^ 2 - 8 * q) := mul_nonneg (sq_nonneg _) (by nlinarith)
  rw [winC, Complex.norm_exp, ← Real.exp_add, cap, Real.exp_le_exp, neg_mul, Complex.neg_re, Complex.re_ofReal_mul]
  --> ⊢ -(tau * (Gap.QC z w ^ 4).re) + g * u ≤ g * low - slant q * (low - q) - tau * (q ^ 4 - 4 * q ^ 3 - 1)
  have := mul_nonneg (sub_nonneg.2 hg) (sub_nonneg.2 hl)
  --> this : 0 ≤ (slant q - g) * (u - low)
  unfold slant at *
  --> hg : g ≤ tau * (4 * q ^ 3 - 12 * q ^ 2);  this : 0 ≤ (tau * (4 * q ^ 3 - 12 * q ^ 2) - g) * (u - low)
  --> ⊢ … ≤ g * low - tau * (4 * q ^ 3 - 12 * q ^ 2) * (low - q) - tau * (q ^ 4 - 4 * q ^ 3 - 1)
  linarith [mul_le_mul_of_nonneg_left a t.le, mul_nonneg t.le b]

/-- Everything that is made from the interpolant lies below one envelope. -/
lemma Near.bounds (t : 0 < tau) (m : 0 < mu) (K0 : 0 ≤ K) {q0 q1 low B : ℝ} (a0 : 3 ≤ q0) (a1 : 3 ≤ q1) (b0 : 0.125 ≤ slant q0)
    (b1 : 2.25 ≤ slant q1) (hl : low ≤ Q z.re w.re) (B0 : 0 ≤ B) {s : ℕ → ℕ → ℂ}
    (hs : ∀ a b, ‖s a b‖ ≤ 4 * B * K ^ (a + b)) :
    let C := B * Numerics.envelope q0 q1 low * Real.exp (-(Q z.re w.re / 8))
    ‖winC z w * s 0 0‖ ≤ C ∧ ‖resC s z w‖ ≤ C ∧ ‖winC z w * (s 1 0 + (g1C z w + UxC z w) * s 0 0)‖ ≤ C ∧
      ‖winC z w * (s 0 1 + (g1C w z + UyC z w) * s 0 0)‖ ≤ C := by
  intro C
  --> C : ℝ
  --> ⊢ ‖winC z w * s 0 0‖ ≤ C ∧ ‖resC s z w‖ ≤ C ∧ ‖winC z w * (s 1 0 + (g1C z w + UxC z w) * s 0 0)‖ ≤ C ∧ ‖winC z w * (s 0 1 + (g1C w z + UyC z w) * s 0 0)‖ ≤ C
  have M := h.master t
  --> M : ‖UxC z w‖ ^ 2 + ‖UyC z w‖ ^ 2 + ‖UxxC z w‖ + ‖UyyC z w‖ + 2 * ‖g1C z w‖ ^ 2 + ‖g2C z w‖ + 2 * ‖g1C w z‖ ^ 2 + ‖g2C w z‖ + 4 * K ^ 2 + mu + 1 ≤ c0 + c1 * EQ z w ^ 17
  have E1 := EQ_one z w
  --> E1 : 1 ≤ EQ z w
  have := wells_nonneg
  --> this : 0 ≤ wells
  have := amp_pos
  --> this : 0 < amp 0
  have p0 : 0 ≤ c0 := by unfold c0; /-> ⊢ 0 ≤ 4 * K ^ 2 + 20736 * wells ^ 2 + 2064 * wells + 50000 * amp 0 + mu + 1 -/ positivity
  have p1 : 0 ≤ c1 := by unfold c1; /-> ⊢ 0 ≤ 36 * amp 0 ^ 2 + amp 0 / 10 + 65536 * tau ^ 2 + 1728 * tau -/ positivity
  have key : ∀ (u : ℂ) (v : ℝ), ‖u‖ ≤ 4 * B * v → v ≤ c0 + c1 * EQ z w ^ 17 → ‖winC z w * u‖ ≤ C := by
    intro u v hu hv
    --> u : ℂ;  v : ℝ;  hu : ‖u‖ ≤ 4 * B * v;  hv : v ≤ c0 + c1 * EQ z w ^ 17
    have w0 := h.win t a0 b0 hl
    --> w0 : ‖winC z w‖ * Real.exp (0.125 * Q z.re w.re) ≤ cap 0.125 q0 low
    have w1 := h.win t a1 b1 hl
    --> w1 : ‖winC z w‖ * Real.exp (2.25 * Q z.re w.re) ≤ cap 2.25 q1 low
    rw [show Real.exp (0.125 * Q z.re w.re) = EQ z w by rw [EQ]; congr 1; ring] at w0
    --> w0 : ‖winC z w‖ * EQ z w ≤ cap 0.125 q0 low
    rw [show Real.exp (2.25 * Q z.re w.re) = EQ z w ^ 18 by rw [EQ, ← Real.exp_nat_mul]; congr 1; push_cast; ring] at w1
    --> w1 : ‖winC z w‖ * EQ z w ^ 18 ≤ cap 2.25 q1 low
    simp only [C, Numerics.envelope]
    --> ⊢ ‖winC z w * u‖ ≤ B * (4 * (c0 * cap 0.125 q0 low + c1 * cap 2.25 q1 low)) * Real.exp (-(Q z.re w.re / 8))
    grw [norm_mul, hu, hv, ← w0, ← w1, Real.exp_neg, ← EQ]
    --> ⊢ ‖winC z w‖ * (4 * B * (c0 + c1 * EQ z w ^ 17)) ≤ B * (4 * (c0 * (‖winC z w‖ * EQ z w) + c1 * (‖winC z w‖ * EQ z w ^ 18))) * (EQ z w)⁻¹
    apply le_of_eq; /-> ⊢ ‖winC z w‖ * (4 * B * (c0 + c1 * EQ z w ^ 17)) = B * (4 * (c0 * (‖winC z w‖ * EQ z w) + c1 * (‖winC z w‖ * EQ z w ^ 18))) * (EQ z w)⁻¹ -/ field_simp
  have n1 := sq_nonneg ‖UxC z w‖
  --> n1 : 0 ≤ ‖UxC z w‖ ^ 2
  have n2 := sq_nonneg ‖UyC z w‖
  --> n2 : 0 ≤ ‖UyC z w‖ ^ 2
  have n3 := sq_nonneg ‖g1C z w‖
  --> n3 : 0 ≤ ‖g1C z w‖ ^ 2
  have n4 := sq_nonneg ‖g1C w z‖
  --> n4 : 0 ≤ ‖g1C w z‖ ^ 2
  have r : 0 ≤ ‖UxxC z w‖ + ‖UyyC z w‖ + ‖g2C z w‖ + ‖g1C w z‖ ^ 2 + ‖g2C w z‖ + ‖g1C z w‖ ^ 2 + 3 * K ^ 2 := by
    positivity
  refine ⟨key _ 1 (by simpa using hs 0 0) ?_, key _ (‖UxC z w‖ ^ 2 + ‖UyC z w‖ ^ 2 + ‖UxxC z w‖ + ‖UyyC z w‖ + mu +
    (K + ‖g1C z w‖) ^ 2 + ‖g2C z w‖ + (K + ‖g1C w z‖) ^ 2 + ‖g2C w z‖) ?_ ?_, key _ (K + ‖g1C z w‖ + ‖UxC z w‖) ?_ ?_,
    key _ (K + ‖g1C w z‖ + ‖UyC z w‖) ?_ ?_⟩
  --> ⊢ 1 ≤ c0 + c1 * EQ z w ^ 17
  · linarith [sq_nonneg K, sq_nonneg ‖UxC z w‖, sq_nonneg ‖g1C z w‖]
  --> ⊢ ‖(UxC z w ^ 2 + UyC z w ^ 2 - UxxC z w - UyyC z w - ↑mu) * s 0 0 - (s 2 0 + 2 * g1C z w * s 1 0 + (g2C z w + g1C z w ^ 2) * s 0 0) - (s 0 2 + 2 * g1C w z * s 0 1 + (g2C w z + g1C w z ^ 2) * s 0 0)‖ ≤ 4 * B * (‖UxC z w‖ ^ 2 + ‖UyC z w‖ ^ 2 + ‖UxxC z w‖ + ‖UyyC z w‖ + mu + (K + ‖g1C z w‖) ^ 2 + ‖g2C z w‖ + (K + ‖g1C w z‖) ^ 2 + ‖g2C w z‖)
  · have sq : ∀ u : ℂ, ‖u ^ 2‖ ≤ ‖u‖ ^ 2 := fun u => norm_pow_le u 2
    have part := fun (a b c d : ℕ) (g k : ℂ) => norm_add_le_of_le (norm_add_le_of_le (hs a b)
      (norm_mul_le_of_le (norm_mul_le 2 g) (hs c d))) (norm_mul_le_of_le (norm_add_le_of_le (le_refl ‖k‖) (sq g)) (hs 0 0))
    --> part : ∀ (a b c d : ℕ) (g k : ℂ), ‖s a b + 2 * g * s c d + (k + g ^ 2) * s 0 0‖ ≤ 4 * B * K ^ (a + b) + ‖2‖ * ‖g‖ * (4 * B * K ^ (c + d)) + (‖k‖ + ‖g‖ ^ 2) * (4 * B * K ^ (0 + 0))
    refine (norm_sub_le_of_le (norm_sub_le_of_le (norm_mul_le_of_le (norm_sub_le_of_le (norm_sub_le_of_le (norm_sub_le_of_le
      (norm_add_le_of_le (sq _) (sq _)) le_rfl) le_rfl) le_rfl) (hs 0 0)) (part _ _ _ _ _ _)) (part _ _ _ _ _ _)).trans (le_of_eq ?_)
    --> ⊢ (… + ‖↑mu‖) * (4 * B * K ^ (0 + 0)) + (4 * B * K ^ (2 + 0) + ‖2‖ * ‖g1C z w‖ * (4 * B * K ^ (1 + 0)) + (‖g2C z w‖ + ‖g1C z w‖ ^ 2) * (4 * B * K ^ (0 + 0))) + (4 * B * K ^ (0 + 2) + ‖2‖ * ‖g1C w z‖ * (4 * B * K ^ (0 + 1)) + (‖g2C w z‖ + ‖g1C w z‖ ^ 2) * (4 * B * K ^ (0 + 0))) = 4 * B * (‖UxC z w‖ ^ 2 + ‖UyC z w‖ ^ 2 + ‖UxxC z w‖ + ‖UyyC z w‖ + mu + (K + ‖g1C z w‖) ^ 2 + ‖g2C z w‖ + (K + ‖g1C w z‖) ^ 2 + ‖g2C w z‖)
    simp [abs_of_pos m]; /-> ⊢ (… + mu) * (4 * B) + (4 * B * K ^ 2 + 2 * ‖g1C z w‖ * (4 * B * K) + (‖g2C z w‖ + ‖g1C z w‖ ^ 2) * (4 * B)) + (4 * B * K ^ 2 + 2 * ‖g1C w z‖ * (4 * B * K) + (‖g2C w z‖ + ‖g1C w z‖ ^ 2) * (4 * B)) = … -/ ring
  --> ⊢ ‖UxC z w‖ ^ 2 + ‖UyC z w‖ ^ 2 + ‖UxxC z w‖ + ‖UyyC z w‖ + mu + (K + ‖g1C z w‖) ^ 2 + ‖g2C z w‖ + (K + ‖g1C w z‖) ^ 2 + ‖g2C w z‖ ≤ c0 + c1 * EQ z w ^ 17
  · linarith [sq_nonneg (K - ‖g1C z w‖), sq_nonneg (K - ‖g1C w z‖)]
  --> ⊢ ‖s 1 0 + (g1C z w + UxC z w) * s 0 0‖ ≤ 4 * B * (K + ‖g1C z w‖ + ‖UxC z w‖)
  · exact (norm_add_le_of_le (hs 1 0) (norm_mul_le_of_le (norm_add_le _ _) (hs 0 0))).trans (le_of_eq (by ring))
  --> ⊢ K + ‖g1C z w‖ + ‖UxC z w‖ ≤ c0 + c1 * EQ z w ^ 17
  · linarith [sq_nonneg (K - 1 / 2), sq_nonneg (‖UxC z w‖ - 1 / 2), sq_nonneg (‖g1C z w‖ - 1 / 2)]
  --> ⊢ ‖s 0 1 + (g1C w z + UyC z w) * s 0 0‖ ≤ 4 * B * (K + ‖g1C w z‖ + ‖UyC z w‖)
  · exact (norm_add_le_of_le (hs 0 1) (norm_mul_le_of_le (norm_add_le _ _) (hs 0 0))).trans (le_of_eq (by ring))
  --> ⊢ K + ‖g1C w z‖ + ‖UyC z w‖ ≤ c0 + c1 * EQ z w ^ 17
  · linarith [sq_nonneg (K - 1 / 2), sq_nonneg (‖UyC z w‖ - 1 / 2), sq_nonneg (‖g1C w z‖ - 1 / 2)]
end

end Gap
end

/-! The fast Hartley transform, and what one line of the check says. -/
noncomputable section
namespace Gap
open Finset Real
open Numerics (M N xs om cs sn val win inside g1 g2 gmax target tol strips plains grow line)

def cas (t : ℝ) : ℝ := cos t + sin t
def hart (n : ℕ) (f : ℕ → ℝ) (k : ℝ) : ℝ := ∑ i ∈ range n, f i * cas (2 * π / n * k * i)

lemma M_pos : 0 < M := by unfold M; /-> ⊢ 0 < 2 ^ Numerics.levels -/ positivity

lemma cas_period {a b : ℝ} (m : ℤ) (h : a = b + m * (2 * π)) : cas a = cas b := by
  rw [h, cas, cos_add_int_mul_two_pi, sin_add_int_mul_two_pi, cas]

lemma hart_period {n : ℕ} (hn : 0 < n) (f : ℕ → ℝ) {a b : ℝ} (m : ℤ) (h : a = b + m * n) : hart n f a = hart n f b :=
  sum_congr rfl fun i _ => congrArg _ (cas_period (m * i) (by rw [h]; push_cast; /-> ⊢ 2 * π / ↑n * (b + ↑m * ↑n) * ↑i = 2 * π / ↑n * b * ↑i + ↑m * ↑i * (2 * π) -/ field_simp))

lemma hart_split {n : ℕ} (hn : 0 < n) (f : ℕ → ℝ) (k : ℝ) : hart (n * 2) f k = hart n (fun i => f (i * 2)) k +
    (cos (π * k / n) * hart n (fun i => f (i * 2 + 1)) k + sin (π * k / n) * hart n (fun i => f (i * 2 + 1)) (-k)) := by
  simp only [hart, sum_flat, mul_sum, ← sum_add_distrib]
  --> ⊢ ∑ i ∈ range n, ∑ j ∈ range 2, f (i * 2 + j) * cas (2 * π / ↑(n * 2) * k * ↑(i * 2 + j)) = ∑ x ∈ range n, (f (x * 2) * cas (2 * π / ↑n * k * ↑x) + (cos (π * k / ↑n) * (f (x * 2 + 1) * cas (2 * π / ↑n * k * ↑x)) + sin (π * k / ↑n) * (f (x * 2 + 1) * cas (2 * π / ↑n * -k * ↑x))))
  refine sum_congr rfl fun i _ => ?_
  --> i : ℕ;  x✝ : i ∈ range n
  --> ⊢ … = f (i * 2) * cas (2 * π / ↑n * k * ↑i) + (cos (π * k / ↑n) * (f (i * 2 + 1) * cas (2 * π / ↑n * k * ↑i)) + sin (π * k / ↑n) * (f (i * 2 + 1) * cas (2 * π / ↑n * -k * ↑i)))
  rw [sum_range_succ, sum_range_one, show 2 * π / (n * 2 : ℕ) * k * (i * 2 + 0 : ℕ) = 2 * π / n * k * i by push_cast; field_simp; /-> ⊢ k * (2 * ↑i + 0) = 2 * k * ↑i -/ ring,
    show 2 * π / (n * 2 : ℕ) * k * (i * 2 + 1 : ℕ) = 2 * π / n * k * i + π * k / n by push_cast; /-> ⊢ 2 * π / (↑n * 2) * k * (↑i * 2 + 1) = 2 * π / ↑n * k * ↑i + π * k / ↑n -/ field_simp]
  --> ⊢ f (i * 2 + 0) * cas (2 * π / ↑n * k * ↑i) + f (i * 2 + 1) * cas (2 * π / ↑n * k * ↑i + π * k / ↑n) = …
  simp only [cas, cos_add, sin_add, mul_neg, neg_mul, cos_neg, sin_neg, add_zero]; ring

def Stage (f : ℕ → ℝ) (c n : ℕ) (T : ℕ → ℕ → ℝ) : Prop := ∀ r, ∀ k < n, T r k = hart n (fun i => f (r + c * i)) k

lemma stage_start {f : ℕ → ℝ} {T : ℕ → ℕ → ℝ} (h : ∀ r k, T r k = f r) (c : ℕ) : Stage f c 1 T := fun r k _ => by
  --> ⊢ T r k = hart 1 (fun i => f (r + c * i)) ↑k
  simp [h, hart, cas]

lemma Stage.next {f : ℕ → ℝ} {c' n : ℕ} {T : ℕ → ℕ → ℝ} (h : Stage f c' n T) (c n' : ℕ) (t T' : ℕ → ℕ → ℝ)
    (hc : c' = c * 2 ∧ n' = n * 2 ∧ M = c * n')
    (ht : ∀ r k, t r k = if k = 0 then T (r + c) 0 else cs (k * c) * T (r + c) k + sn (k * c) * T (r + c) (n - k))
    (hT : ∀ r k, T' r k = if k < n then T r k + t r k else T r (k - n) - t r (k - n)) : Stage f c n' T' := by
  obtain ⟨rfl, rfl, hM⟩ := hc
  --> h : Stage f (c * 2) n T;  hM : M = c * (n * 2)  ⊢ Stage f c (n * 2) T'
  have M0 := M_pos
  --> M0 : 0 < M
  have n0 : 0 < n := Nat.pos_of_ne_zero fun h => by simp [hM, h] at M0
  have c0 : 0 < c := Nat.pos_of_ne_zero fun h => by simp [hM, h] at M0
  intro r k hk
  --> r k : ℕ;  hk : k < n * 2  ⊢ T' r k = hart (n * 2) (fun i => f (r + c * i)) ↑k
  have E : ∀ k < n, T r k = hart n (fun i => f (r + c * (i * 2))) k := fun k hk => by rw [h r k hk]; /-> hk✝ : k✝ < n * 2;  hk : k < n  ⊢ hart n (fun i => f (r + c * 2 * i)) ↑k = hart n (fun i => f (r + c * (i * 2))) ↑k -/ ring_nf
  have O : ∀ k < n, T (r + c) k = hart n (fun i => f (r + c * (i * 2 + 1))) k := fun k hk => by rw [h _ k hk]; /-> hk✝ : k✝ < n * 2;  hk : k < n  ⊢ hart n (fun i => f (r + c + c * 2 * i)) ↑k = hart n (fun i => f (r + c * (i * 2 + 1))) ↑k -/ ring_nf
  rw [hT, hart_split n0]
  --> ⊢ (if k < n then T r k + t r k else T r (k - n) - t r (k - n)) = hart n (fun i => f (r + c * (i * 2))) ↑k + (cos (π * ↑k / ↑n) * hart n (fun i => f (r + c * (i * 2 + 1))) ↑k + sin (π * ↑k / ↑n) * hart n (fun i => f (r + c * (i * 2 + 1))) (-↑k))
  generalize (fun i => f (r + c * (i * 2))) = e at *
  --> e : ℕ → ℝ;  E : ∀ k < n, T r k = hart n e ↑k  ⊢ … = hart n e ↑k + …
  generalize (fun i => f (r + c * (i * 2 + 1))) = o at *
  --> o : ℕ → ℝ;  O : ∀ k < n, T (r + c) k = hart n o ↑k
  --> ⊢ … = hart n e ↑k + (cos (π * ↑k / ↑n) * hart n o ↑k + sin (π * ↑k / ↑n) * hart n o (-↑k))
  have tw : ∀ k < n, t r k = cos (π * k / n) * hart n o k + sin (π * k / n) * hart n o (-k) := fun k hk => by
    --> hk✝ : k✝ < n * 2;  hk : k < n
    --> ⊢ t r k = cos (π * ↑k / ↑n) * hart n o ↑k + sin (π * ↑k / ↑n) * hart n o (-↑k)
    rw [ht]
    --> ⊢ (if k = 0 then T (r + c) 0 else cs (k * c) * T (r + c) k + sn (k * c) * T (r + c) (n - k)) = …
    split_ifs with k0
    --> k0 : k = 0  ⊢ T (r + c) 0 = cos (π * ↑k / ↑n) * hart n o ↑k + sin (π * ↑k / ↑n) * hart n o (-↑k)
    · simp [k0, O 0 n0]
    --> k0 : ¬k = 0
    --> ⊢ cs (k * c) * T (r + c) k + sn (k * c) * T (r + c) (n - k) = cos (π * ↑k / ↑n) * hart n o ↑k + sin (π * ↑k / ↑n) * hart n o (-↑k)
    · rw [O k hk, O _ (by omega), hart_period n0 o (a := (n - k : ℕ)) (b := -k) 1 (by rw [Nat.cast_sub hk.le]; push_cast; ring), cs, sn,
        show 2 * π / M * (k * c : ℕ) = π * k / n by rw [hM]; push_cast; /-> ⊢ 2 * π / (↑c * (↑n * 2)) * (↑k * ↑c) = π * ↑k / ↑n -/ field_simp]
  split_ifs with kn
  --> kn : k < n
  --> ⊢ T r k + t r k = hart n e ↑k + (cos (π * ↑k / ↑n) * hart n o ↑k + sin (π * ↑k / ↑n) * hart n o (-↑k))
  · rw [E k kn, tw k kn]
  --> kn : ¬k < n  ⊢ T r (k - n) - t r (k - n) = …
  · obtain ⟨k, rfl⟩ := Nat.exists_eq_add_of_le (not_lt.1 kn)
    --> hk : n + k < n * 2;  kn : ¬n + k < n
    --> ⊢ T r (n + k - n) - t r (n + k - n) = hart n e ↑(n + k) + (cos (π * ↑(n + k) / ↑n) * hart n o ↑(n + k) + sin (π * ↑(n + k) / ↑n) * hart n o (-↑(n + k)))
    rw [Nat.add_sub_cancel_left, E k (by omega), tw k (by omega),
      hart_period n0 e (a := (n + k : ℕ)) (b := k) 1 (by push_cast; /-> ⊢ ↑n + ↑k = ↑k + 1 * ↑n -/ ring),
      hart_period n0 o (a := (n + k : ℕ)) (b := k) 1 (by push_cast; ring),
      hart_period n0 o (a := -(n + k : ℕ)) (b := -k) (-1) (by push_cast; /-> ⊢ -(↑n + ↑k) = -↑k + -1 * ↑n -/ ring),
      show π * (n + k : ℕ) / n = π * k / n + π by push_cast; field_simp; ring, cos_add_pi, sin_add_pi]
    --> ⊢ hart n e ↑k - (cos (π * ↑k / ↑n) * hart n o ↑k + sin (π * ↑k / ↑n) * hart n o (-↑k)) = hart n e ↑k + (-cos (π * ↑k / ↑n) * hart n o ↑k + -sin (π * ↑k / ↑n) * hart n o (-↑k))
    ring

lemma Stage.finish {f : ℕ → ℝ} {n : ℕ} {T : ℕ → ℕ → ℝ} (h : Stage f 1 n T) (hn : M = n) : ∀ k < M, T 0 k = hart M f k := by
  subst hn; /-> h : Stage f 1 M T -/ simpa using h 0

def sv (d i j : ℕ) : ℝ := val d i j / win (xs i) (xs j)
def coef (d j k : ℕ) : ℝ := hart M (sv d · j) k / M
def wave (a k : ℕ) (x : ℝ) : ℝ := om k ^ a * cas (om k * (x - xs 0) + a * (π / 2))
def row (d a j : ℕ) (x : ℝ) : ℝ := ∑ k ∈ range M, coef d j k * wave a k x
def bell (a j : ℕ) (x : ℝ) : ℝ := ∑ k ∈ range M, cas (2 * π / M * k * j) / M * wave a k x

lemma wave_grid (h0 : 0 < Numerics.h) (a k i : ℕ) (m : ℤ) :
    wave a k (xs i + m * (M * Numerics.h)) = om k ^ a * cas (2 * π / M * i * k + a * (π / 2)) := by
  have := M_pos
  --> this : 0 < M
  rw [wave]; congr 1
  --> ⊢ cas (om k * (xs i + ↑m * (↑M * Numerics.h) - xs 0) + ↑a * (π / 2)) = cas (2 * π / ↑M * ↑i * ↑k + ↑a * (π / 2))
  unfold om xs
  --> ⊢ cas ((2 * π / ↑M * if 2 * k < M then ↑k else ↑k - ↑M) / Numerics.h * ((↑i - ↑(N / 2)) * Numerics.h + ↑m * (↑M * Numerics.h) - (↑0 - ↑(N / 2)) * Numerics.h) + ↑a * (π / 2)) = …
  split_ifs
  --> h✝ : 2 * k < M  ⊢ cas (2 * π / ↑M * ↑k / Numerics.h * … + ↑a * (π / 2)) = …
  · exact cas_period (m * k) (by push_cast; field_simp; /-> ⊢ 2 ^ 2 * ↑k * (↑i - ↑(N / 2) + ↑M * ↑m - (0 - ↑(N / 2))) + ↑M * ↑a = 2 ^ 2 * ↑k * ↑i + ↑M * ↑a + 2 ^ 2 * ↑M * ↑k * ↑m -/ ring)
  --> h✝ : ¬2 * k < M  ⊢ cas (2 * π / ↑M * (↑k - ↑M) / Numerics.h * … + ↑a * (π / 2)) = …
  · exact cas_period (m * (k - M) - i) (by push_cast; field_simp; /-> ⊢ 2 ^ 2 * (↑k - ↑M) * (↑i - ↑(N / 2) + ↑M * ↑m - (0 - ↑(N / 2))) + ↑M * ↑a = 2 ^ 2 * ↑k * ↑i + ↑M * ↑a + 2 ^ 2 * ↑M * ((↑k - ↑M) * ↑m - ↑i) -/ ring)

def defect (d i j : ℕ) : ℝ :=
  if inside i j = 1 then target d i j (val d i j) - win (xs i) (xs j) * (row d 2 j (xs i) + 2 * g1 (xs i) (xs j) * row d 1 j (xs i) +
    (g2 (xs i) (xs j) + g1 (xs i) (xs j) ^ 2) * sv d i j) else |row d 2 j (xs i)| + 2 * gmax * |row d 1 j (xs i)|

structure Good (d j : ℕ) : Prop where
  small : |line d j| ≤ 1
  value : line d j = ∑ i ∈ range N, val d i j * defect d i j
  defect : ∀ i < M, |defect d i j| ≤ tol
  strip : ∑ k ∈ range M, |coef d j k| * grow k ≤ strips d j
  plain : ∑ k ∈ range M, |coef d j k| ≤ plains d j

lemma line_logic (h0 : 0 < Numerics.h) (NM : N ≤ M) {d j : ℕ} {v G s H0 H1 H2 A B C err : ℕ → ℝ} {t : ℝ}
    (hA : ∀ k < M, A k = hart M s k) (hB : ∀ k < M, B k = hart M H1 k) (hC : ∀ k < M, C k = hart M H2 k)
    (hl : line d j = if |t| ≤ 1 ∧ (∀ i < M, |err i| ≤ tol) ∧ ∑ k ∈ range M, |H0 k| * grow k ≤ strips d j ∧
      ∑ k ∈ range M, |H0 k| ≤ plains d j then t else 2 * N + 2)
    (hv : ∀ i, v i = val d i j) (hG : ∀ i, G i = if inside i j = 1 then win (xs i) (xs j) else 1) (hs : ∀ i, s i = v i / G i)
    (e0 : ∀ k, H0 k = A k / M) (e1 : ∀ k, H1 k = om k * H0 k) (e2 : ∀ k, H2 k = om k * H1 k)
    (he : ∀ i, err i = let g := if inside i j = 1 then g1 (xs i) (xs j) else 0
      if inside i j = 1 then target d i j (v i) - G i * (2 * g * B ((M - i) % M) - C i + (g2 (xs i) (xs j) + g * g) * s i)
      else |C i| + 2 * gmax * |B ((M - i) % M)|)
    (ht : t = ∑ i ∈ range N, v i * err i) : Good d j ∨ line d j = 2 * N + 2 := by
  split_ifs at hl with c
  swap
  --> c : ¬(|t| ≤ 1 ∧ (∀ i < M, |err i| ≤ tol) ∧ ∑ k ∈ range M, |H0 k| * grow k ≤ strips d j ∧ ∑ k ∈ range M, |H0 k| ≤ plains d j)
  --> hl : line d j = 2 * ↑N + 2
  · exact .inr hl
  --> c : |t| ≤ 1 ∧ (∀ i < M, |err i| ≤ tol) ∧ ∑ k ∈ range M, |H0 k| * grow k ≤ strips d j ∧ ∑ k ∈ range M, |H0 k| ≤ plains d j
  --> hl : line d j = t
  have s1 : s = (sv d · j) := by
    ext i; rw [hs, hv, hG, sv]; split_ifs with h
    --> i : ℕ;  h : inside i j = 1
    --> ⊢ Numerics.val d i j / win (xs i) (xs j) = Numerics.val d i j / win (xs i) (xs j)
    · rfl
    --> i : ℕ;  h : ¬inside i j = 1  ⊢ Numerics.val d i j / 1 = Numerics.val d i j / win (xs i) (xs j)
    · simp [Numerics.val, h]
  have c0 : ∀ k ∈ range M, H0 k = coef d j k := fun k hk => by rw [e0, hA k (mem_range.1 hk), s1, coef]
  have w := fun a k i => wave_grid h0 a k i 0
  --> w : ∀ (a k i : ℕ), wave a k (xs i + ↑0 * (↑M * Numerics.h)) = om k ^ a * cas (2 * π / ↑M * ↑i * ↑k + ↑a * (π / 2))
  simp only [Int.cast_zero, zero_mul, add_zero] at w
  --> w : ∀ (a k i : ℕ), wave a k (xs i) = om k ^ a * cas (2 * π / ↑M * ↑i * ↑k + ↑a * (π / 2))
  have r1 : ∀ i < M, B ((M - i) % M) = row d 1 j (xs i) := fun i hi => by
    --> i : ℕ;  hi : i < M  ⊢ B ((M - i) % M) = row d 1 j (xs i)
    rw [hB _ (Nat.mod_lt _ M_pos), hart_period M_pos H1 (b := -i) (1 - ((M - i) / M : ℕ)) (by
      --> ⊢ ↑((M - i) % M) = -↑i + ↑(1 - ↑((M - i) / M)) * ↑M
      have := congrArg (Nat.cast : ℕ → ℝ) (Nat.mod_add_div (M - i) M)
      --> this : ↑((M - i) % M + M * ((M - i) / M)) = ↑(M - i)
      rw [Nat.cast_add, Nat.cast_mul, Nat.cast_sub hi.le] at this
      --> this : ↑((M - i) % M) + ↑M * ↑((M - i) / M) = ↑M - ↑i
      rw [Int.cast_sub, Int.cast_natCast, Int.cast_one]; /-> ⊢ ↑((M - i) % M) = -↑i + (1 - ↑((M - i) / M)) * ↑M -/ linarith)]
    --> ⊢ hart M H1 (-↑i) = row d 1 j (xs i)
    refine sum_congr rfl fun k hk => ?_
    --> k : ℕ;  hk : k ∈ range M  ⊢ H1 k * cas (2 * π / ↑M * -↑i * ↑k) = coef d j k * wave 1 k (xs i)
    rw [e1, c0 k hk, w]
    --> ⊢ om k * coef d j k * cas (2 * π / ↑M * -↑i * ↑k) = coef d j k * (om k ^ 1 * cas (2 * π / ↑M * ↑i * ↑k + ↑1 * (π / 2)))
    simp [cas, cos_add_pi_div_two, sin_add_pi_div_two]; /-> ⊢ om k * coef d j k * (cos (2 * π / ↑M * ↑i * ↑k) + -sin (2 * π / ↑M * ↑i * ↑k)) = coef d j k * (om k * (-sin (2 * π / ↑M * ↑i * ↑k) + cos (2 * π / ↑M * ↑i * ↑k))) -/ ring
  have r2 : ∀ i < M, C i = -row d 2 j (xs i) := fun i hi => by
    --> i : ℕ;  hi : i < M  ⊢ C i = -row d 2 j (xs i)
    rw [hC i hi, row, ← sum_neg_distrib]
    --> ⊢ hart M H2 ↑i = ∑ x ∈ range M, -(coef d j x * wave 2 x (xs i))
    refine sum_congr rfl fun k hk => ?_
    --> k : ℕ;  hk : k ∈ range M  ⊢ H2 k * cas (2 * π / ↑M * ↑i * ↑k) = -(coef d j k * wave 2 k (xs i))
    rw [e2, e1, c0 k hk, w, show (2 : ℕ) * (π / 2) = π by push_cast; /-> ⊢ 2 * (π / 2) = π -/ ring]
    --> ⊢ om k * (om k * coef d j k) * cas (2 * π / ↑M * ↑i * ↑k) = -(coef d j k * (om k ^ 2 * cas (2 * π / ↑M * ↑i * ↑k + π)))
    simp [cas]; /-> ⊢ om k * (om k * coef d j k) * (cos (2 * π / ↑M * ↑i * ↑k) + sin (2 * π / ↑M * ↑i * ↑k)) = -(coef d j k * (om k ^ 2 * (-cos (2 * π / ↑M * ↑i * ↑k) + -sin (2 * π / ↑M * ↑i * ↑k)))) -/ ring
  have er : ∀ i < M, err i = defect d i j := fun i hi => by
    --> i : ℕ;  hi : i < M  ⊢ err i = defect d i j
    rw [he, r1 i hi, r2 i hi, s1, hG, hv, defect]
    split_ifs
    --> h✝ : inside i j = 1
    --> ⊢ (have g := g1 (xs i) (xs j); target d i j (Numerics.val d i j) - win (xs i) (xs j) * (2 * g * row d 1 j (xs i) - -row d 2 j (xs i) + (g2 (xs i) (xs j) + g * g) * (fun x => sv d x j) i)) = target d i j (Numerics.val d i j) - win (xs i) (xs j) * (row d 2 j (xs i) + 2 * g1 (xs i) (xs j) * row d 1 j (xs i) + (g2 (xs i) (xs j) + g1 (xs i) (xs j) ^ 2) * sv d i j)
    · simp only; /-> ⊢ target d i j (Numerics.val d i j) - win (xs i) (xs j) * (… - -row d 2 j (xs i) + (g2 (xs i) (xs j) + g1 (xs i) (xs j) * g1 (xs i) (xs j)) * sv d i j) = target d i j (Numerics.val d i j) - win (xs i) (xs j) * (row d 2 j (xs i) + 2 * g1 (xs i) (xs j) * row d 1 j (xs i) + …) -/ ring
    --> h✝ : ¬inside i j = 1
    --> ⊢ (have g := 0; |(-row d 2 j (xs i))| + 2 * gmax * |row d 1 j (xs i)|) = |row d 2 j (xs i)| + 2 * gmax * |row d 1 j (xs i)|
    · simp
  refine .inl ⟨hl ▸ c.1, ?_, fun i hi => er i hi ▸ c.2.1 i hi, ?_, ?_⟩
  --> ⊢ line d j = ∑ i ∈ range N, Numerics.val d i j * defect d i j
  · rw [hl, ht]
    --> ⊢ ∑ i ∈ range N, v i * err i = ∑ i ∈ range N, Numerics.val d i j * defect d i j
    exact sum_congr rfl fun i hi => by rw [hv, er i (lt_of_lt_of_le (mem_range.1 hi) NM)]
  --> ⊢ ∑ k ∈ range M, |coef d j k| * grow k ≤ strips d j
  · exact le_trans (sum_congr rfl fun k hk => by rw [c0 k hk]).le c.2.2.1
  --> ⊢ ∑ k ∈ range M, |coef d j k| ≤ plains d j
  · exact le_trans (sum_congr rfl fun k hk => by rw [c0 k hk]).le c.2.2.2

lemma let_step {α : Type} (P : ℝ → Prop) (v : α) (b : α → ℝ) (h : ∀ x, x = v → P (b x)) : P (b v) := h v rfl

open Lean Elab Tactic Meta in
/-- Turns the goal `P (let x := v; b)` into `∀ x, x = v → P b`, so that the kernel never unfolds nested tables. -/
elab "peel_let" : tactic => liftMetaTactic fun g => do
  let .app P (.letE n t v b _) := (← instantiateMVars (← g.getType)).consumeMData | throwError "no let"
  let goal ← mkFreshExprSyntheticOpaqueMVar (← withLocalDeclD n t fun x => do
    mkForallFVars #[x] (← mkArrow (← mkEq x v) (.app P (b.instantiate1 x))))
  g.assign (mkAppN (.const ``let_step []) #[t, P, v, .lam n t b .default, goal])
  return [goal.mvarId!]

def Verdict (d j : ℕ) (r : ℝ) : Prop := line d j = r → Good d j ∨ line d j = 2 * N + 2

lemma root_sum (m : ℤ) : ∑ k ∈ range M, Complex.exp ((2 * π / M * m * k : ℝ) * Complex.I) = (if (M : ℤ) ∣ m then M else 0 : ℝ) := by
  have z := Complex.isPrimitiveRoot_exp M M_pos.ne'
  --> z : IsPrimitiveRoot (Complex.exp (2 * ↑π * Complex.I / ↑M)) M
  have e : ∀ k : ℕ, Complex.exp ((2 * π / M * m * k : ℝ) * Complex.I) = (Complex.exp (2 * π * Complex.I / M) ^ m) ^ k := fun k => by
    --> k : ℕ
    --> ⊢ Complex.exp (↑(2 * π / ↑M * ↑m * ↑k) * Complex.I) = (Complex.exp (2 * ↑π * Complex.I / ↑M) ^ m) ^ k
    rw [← Complex.exp_int_mul, ← Complex.exp_nat_mul]; congr 1; push_cast; /-> ⊢ 2 * ↑π / ↑M * ↑m * ↑k * Complex.I = ↑k * (↑m * (2 * ↑π * Complex.I / ↑M)) -/ ring
  simp only [e]
  --> ⊢ ∑ x ∈ range M, (Complex.exp (2 * ↑π * Complex.I / ↑M) ^ m) ^ x = ↑(if ↑M ∣ m then ↑M else 0)
  split_ifs with h
  --> h : ↑M ∣ m  ⊢ ∑ x ∈ range M, (Complex.exp (2 * ↑π * Complex.I / ↑M) ^ m) ^ x = ↑↑M
  · simp [(z.zpow_eq_one_iff_dvd m).2 h]
  --> h : ¬↑M ∣ m  ⊢ ∑ x ∈ range M, (Complex.exp (2 * ↑π * Complex.I / ↑M) ^ m) ^ x = ↑0
  · rw [geom_sum_eq (mt (z.zpow_eq_one_iff_dvd m).1 h), ← zpow_natCast, ← zpow_mul, (z.zpow_eq_one_iff_dvd _).2 (dvd_mul_left _ _)]
    --> ⊢ (1 - 1) / (Complex.exp (2 * ↑π * Complex.I / ↑M) ^ m - 1) = ↑0
    simp

lemma bell_grid (h0 : 0 < Numerics.h) {i j : ℕ} (hi : i < M) (hj : j < M) (m : ℤ) :
    bell 0 j (xs i + m * (M * Numerics.h)) = if j = i then 1 else 0 := by
  have a := congrArg Complex.re (root_sum (j - i))
  --> a : (∑ k ∈ range M, Complex.exp (↑(2 * π / ↑M * ↑(↑j - ↑i) * ↑k) * Complex.I)).re = (↑(if ↑M ∣ ↑j - ↑i then ↑M else 0)).re
  have b := congrArg Complex.im (root_sum (j + i))
  --> b : (∑ k ∈ range M, Complex.exp (↑(2 * π / ↑M * ↑(↑j + ↑i) * ↑k) * Complex.I)).im = (↑(if ↑M ∣ ↑j + ↑i then ↑M else 0)).im
  simp only [Complex.re_sum, Complex.im_sum, Complex.exp_ofReal_mul_I_re, Complex.exp_ofReal_mul_I_im, Complex.ofReal_re,
    Complex.ofReal_im] at a b
  --> a : ∑ x ∈ range M, cos (2 * π / ↑M * ↑(↑j - ↑i) * ↑x) = if ↑M ∣ ↑j - ↑i then ↑M else 0
  --> b : ∑ x ∈ range M, sin (2 * π / ↑M * ↑(↑j + ↑i) * ↑x) = 0
  have := congrArg₂ (fun a b : ℝ => (a + b) / M) a b
  --> this : (∑ x ∈ range M, cos (2 * π / ↑M * ↑(↑j - ↑i) * ↑x) + ∑ x ∈ range M, sin (2 * π / ↑M * ↑(↑j + ↑i) * ↑x)) / ↑M = ((if ↑M ∣ ↑j - ↑i then ↑M else 0) + 0) / ↑M
  simp only [← sum_add_distrib, sum_div] at this
  --> this : ∑ i_1 ∈ range M, (cos (2 * π / ↑M * ↑(↑j - ↑i) * ↑i_1) + sin (2 * π / ↑M * ↑(↑j + ↑i) * ↑i_1)) / ↑M = …
  refine Eq.trans (sum_congr rfl fun k _ => ?_) (this.trans ?_)
  --> k : ℕ;  x✝ : k ∈ range M
  --> ⊢ cas (2 * π / ↑M * ↑k * ↑j) / ↑M * wave 0 k (xs i + ↑m * (↑M * Numerics.h)) = (cos (2 * π / ↑M * ↑(↑j - ↑i) * ↑k) + sin (2 * π / ↑M * ↑(↑j + ↑i) * ↑k)) / ↑M
  · rw [wave_grid h0, show 2 * π / M * ((j - i : ℤ) : ℝ) * k = 2 * π / M * k * j - 2 * π / M * i * k by push_cast; /-> ⊢ 2 * π / ↑M * (↑j - ↑i) * ↑k = 2 * π / ↑M * ↑k * ↑j - 2 * π / ↑M * ↑i * ↑k -/ ring,
      show 2 * π / M * ((j + i : ℤ) : ℝ) * k = 2 * π / M * k * j + 2 * π / M * i * k by push_cast; ring, cos_sub, sin_add]
    --> ⊢ cas (2 * π / ↑M * ↑k * ↑j) / ↑M * (om k ^ 0 * cas (2 * π / ↑M * ↑i * ↑k + ↑0 * (π / 2))) = (cos (2 * π / ↑M * ↑k * ↑j) * cos (2 * π / ↑M * ↑i * ↑k) + sin (2 * π / ↑M * ↑k * ↑j) * sin (2 * π / ↑M * ↑i * ↑k) + (sin (2 * π / ↑M * ↑k * ↑j) * cos (2 * π / ↑M * ↑i * ↑k) + cos (2 * π / ↑M * ↑k * ↑j) * sin (2 * π / ↑M * ↑i * ↑k))) / ↑M
    simp [cas]; /-> ⊢ (cos (2 * π / ↑M * ↑k * ↑j) + sin (2 * π / ↑M * ↑k * ↑j)) / ↑M * (cos (2 * π / ↑M * ↑i * ↑k) + sin (2 * π / ↑M * ↑i * ↑k)) = … -/ ring
  --> ⊢ ((if ↑M ∣ ↑j - ↑i then ↑M else 0) + 0) / ↑M = if j = i then 1 else 0
  · by_cases e : j = i
    --> e : j = i
    · simp [e, M_pos.ne']
    --> e : ¬j = i
    · rw [if_neg e, if_neg fun h => e (by have := Int.eq_zero_of_abs_lt_dvd h (by rw [abs_lt]; omega); omega)]; /-> ⊢ (0 + 0) / ↑M = 0 -/ simp

end Gap
end

/-! The trial function, its derivatives, and its continuation to a strip. -/
noncomputable section
namespace Gap
open Finset Real
open Numerics (M N xs om val win inside g1 g2 gmax target tol strip plain grow line K Q tau mu Ux Uy envelope slant touch far)

def S (d a b : ℕ) (x y : ℝ) : ℝ := ∑ j ∈ range N, row d a j x * bell b j y
def phi (d : ℕ) (x y : ℝ) : ℝ := win x y * S d 0 0 x y
def phi1 (d : ℕ) (x y : ℝ) : ℝ := win x y * (S d 1 0 x y + g1 x y * S d 0 0 x y)
def phi2 (d : ℕ) (x y : ℝ) : ℝ := win x y * (S d 2 0 x y + 2 * g1 x y * S d 1 0 x y + (g2 x y + g1 x y ^ 2) * S d 0 0 x y)
def res (x y : ℝ) : ℝ := (W x y - mu) * phi 0 x y - phi2 0 x y - phi2 1 y x

lemma inside_iff (i j : ℕ) : inside i j = 1 ↔ i < N ∧ j < N ∧ Q (xs i) (xs j) ≤ Numerics.edge := by
  rw [Q, div_le_iff₀' (by norm_num), inside]; /-> ⊢ (if i < N ∧ j < N ∧ 7 * xs i * xs i + 6 * xs i * xs j + 7 * xs j * xs j ≤ 10 * Numerics.edge then 1 else 0) = 1 ↔ i < N ∧ j < N ∧ 7 * xs i * xs i + 6 * xs i * xs j + 7 * xs j * xs j ≤ 10 * Numerics.edge -/ split_ifs with h <;> simp only [h, and_self]

lemma inside_symm (i j : ℕ) : inside j i = 1 ↔ inside i j = 1 := by rw [inside_iff, inside_iff, Q_symm]; /-> ⊢ j < N ∧ i < N ∧ Q (xs i) (xs j) ≤ Numerics.edge ↔ i < N ∧ j < N ∧ Q (xs i) (xs j) ≤ Numerics.edge -/ tauto

lemma val_symm (i j : ℕ) : val 1 j i = val 0 i j := by simp [Numerics.val, inside_symm j i]

lemma sv_out {d i j : ℕ} (h : ¬inside i j = 1) : sv d i j = 0 := by simp [sv, Numerics.val, h]

lemma row_eq (NM : N ≤ M) (d a j : ℕ) (x : ℝ) : row d a j x = ∑ i ∈ range N, sv d i j * bell a i x := by
  rw [sum_subset (range_mono NM) fun i _ hi => by rw [sv_out fun h => hi (mem_range.2 ((inside_iff _ _).1 h).1), zero_mul]]
  --> ⊢ row d a j x = ∑ x_1 ∈ range M, sv d x_1 j * bell a x_1 x
  simp only [row, coef, hart, bell, sum_div, sum_mul, mul_sum]
  --> ⊢ ∑ x_1 ∈ range M, ∑ i ∈ range M, sv d i j * cas (2 * π / ↑M * ↑x_1 * ↑i) / ↑M * wave a x_1 x = ∑ x_1 ∈ range M, ∑ i ∈ range M, sv d x_1 j * (cas (2 * π / ↑M * ↑i * ↑x_1) / ↑M * wave a i x)
  rw [sum_comm]
  --> ⊢ ∑ y ∈ range M, ∑ x_1 ∈ range M, sv d y j * cas (2 * π / ↑M * ↑x_1 * ↑y) / ↑M * wave a x_1 x = …
  exact sum_congr rfl fun _ _ => sum_congr rfl fun _ _ => by ring

lemma S_symm (NM : N ≤ M) (a b : ℕ) (x y : ℝ) : S 1 b a y x = S 0 a b x y := by
  simp only [S, row_eq NM, sum_mul]
  --> ⊢ ∑ x_1 ∈ range N, ∑ i ∈ range N, sv 1 i x_1 * bell b i y * bell a x_1 x = ∑ x_1 ∈ range N, ∑ i ∈ range N, sv 0 i x_1 * bell a i x * bell b x_1 y
  rw [sum_comm]
  --> ⊢ ∑ y_1 ∈ range N, ∑ x_1 ∈ range N, sv 1 y_1 x_1 * bell b y_1 y * bell a x_1 x = …
  exact sum_congr rfl fun j _ => sum_congr rfl fun i _ => by rw [sv, sv, val_symm, win_symm]; /-> j : ℕ;  x✝¹ : j ∈ range N;  i : ℕ;  x✝ : i ∈ range N  ⊢ Numerics.val 0 i j / win (xs i) (xs j) * bell b j y * bell a i x = Numerics.val 0 i j / win (xs i) (xs j) * bell a i x * bell b j y -/ ring

lemma wave_deriv (a k : ℕ) (x : ℝ) : HasDerivAt (wave a k) (wave (a + 1) k x) x := by
  have h := (((hasDerivAt_id' x).sub_const (xs 0)).const_mul (om k)).add_const (a * (π / 2))
  --> h : HasDerivAt (fun x => om k * (x - xs 0) + ↑a * (π / 2)) (om k * 1) x
  refine ((h.cos.fun_add h.sin).const_mul (om k ^ a)).congr_deriv ?_
  --> ⊢ om k ^ a * (-sin (om k * (x - xs 0) + ↑a * (π / 2)) * (om k * 1) + cos (om k * (x - xs 0) + ↑a * (π / 2)) * (om k * 1)) = wave (a + 1) k x
  rw [wave, cas, Nat.cast_succ, add_one_mul, ← add_assoc, cos_add_pi_div_two, sin_add_pi_div_two]; /-> ⊢ … = om k ^ (a + 1) * (-sin (om k * (x - xs 0) + ↑a * (π / 2)) + cos (om k * (x - xs 0) + ↑a * (π / 2))) -/ ring

lemma S_deriv (d a b : ℕ) (x y : ℝ) : HasDerivAt (S d a b · y) (S d (a + 1) b x y) x :=
  HasDerivAt.fun_sum fun _ _ => (HasDerivAt.fun_sum fun k _ => (wave_deriv a k x).const_mul _).mul_const _

lemma quad_deriv (a b c x y : ℝ) : HasDerivAt (fun x => a * x * x + b * x * y + c * y * y) (2 * a * x + b * y) x :=
  (((((hasDerivAt_id' x).const_mul a).fun_mul (hasDerivAt_id' x)).fun_add
    (((hasDerivAt_id' x).const_mul b).mul_const y)).add_const _).congr_deriv (by ring)

lemma win_deriv (x y : ℝ) : HasDerivAt (win · y) (win x y * g1 x y) x :=
  ((((quad_deriv 7 6 7 x y).div_const 10).fun_pow 4).const_mul (-tau)).exp.congr_deriv (by
    --> ⊢ rexp (-tau * ((7 * x * x + 6 * x * y + 7 * y * y) / 10) ^ 4) * (-tau * (↑4 * ((7 * x * x + 6 * x * y + 7 * y * y) / 10) ^ (4 - 1) * ((2 * 7 * x + 6 * y) / 10))) = win x y * g1 x y
    rw [win, Q, g1]; congr 1; push_cast; /-> ⊢ -tau * (4 * … ^ 3 * ((2 * 7 * x + 6 * y) / 10)) = -tau * (7 * x * x + 6 * x * y + 7 * y * y) ^ 3 * (14 * x + 6 * y) / 2500 -/ ring)

lemma g1_deriv (x y : ℝ) : HasDerivAt (g1 · y) (g2 x y) x :=
  (((((quad_deriv 7 6 7 x y).fun_pow 3).const_mul (-tau)).fun_mul
    (((hasDerivAt_id' x).const_mul 14).add_const (6 * y))).div_const 2500).congr_deriv (by rw [g2]; push_cast; /-> ⊢ (-tau * (3 * (7 * x * x + 6 * x * y + 7 * y * y) ^ 2 * (2 * 7 * x + 6 * y)) * (14 * x + 6 * y) + -tau * (7 * x * x + 6 * x * y + 7 * y * y) ^ 3 * (14 * 1)) / 2500 = -tau * (7 * x * x + 6 * x * y + 7 * y * y) ^ 2 * (686 * x * x + 588 * x * y + 206 * y * y) / 2500 -/ ring)

lemma phi_deriv (d : ℕ) (x y : ℝ) : HasDerivAt (phi d · y) (phi1 d x y) x :=
  ((win_deriv x y).fun_mul (S_deriv d 0 0 x y)).congr_deriv (by rw [phi1]; /-> ⊢ win x y * g1 x y * S d 0 0 x y + win x y * S d (0 + 1) 0 x y = win x y * (S d 1 0 x y + g1 x y * S d 0 0 x y) -/ ring)

lemma phi1_deriv (d : ℕ) (x y : ℝ) : HasDerivAt (phi1 d · y) (phi2 d x y) x :=
  ((win_deriv x y).fun_mul ((S_deriv d 1 0 x y).fun_add ((g1_deriv x y).fun_mul (S_deriv d 0 0 x y)))).congr_deriv
    (by rw [phi2]; /-> ⊢ win x y * g1 x y * (S d 1 0 x y + g1 x y * S d 0 0 x y) + win x y * (S d (1 + 1) 0 x y + (g2 x y * S d 0 0 x y + g1 x y * S d (0 + 1) 0 x y)) = win x y * (S d 2 0 x y + 2 * g1 x y * S d 1 0 x y + (g2 x y + g1 x y ^ 2) * S d 0 0 x y) -/ ring)

def waveC (a k : ℕ) (z : ℂ) : ℂ := (om k : ℂ) ^ a *
  (Complex.cos (om k * (z - xs 0) + (a * (π / 2) : ℝ)) + Complex.sin (om k * (z - xs 0) + (a * (π / 2) : ℝ)))
def SC (d a b : ℕ) (z : ℂ) (y : ℝ) : ℂ := ∑ j ∈ range N, (∑ k ∈ range M, coef d j k * waveC a k z) * bell b j y

lemma SC_real (d a b : ℕ) (x y : ℝ) : SC d a b x y = S d a b x y := by simp [SC, S, row, waveC, wave, cas]

lemma cas_le (t : ℝ) : |cas t| ≤ 2 := by grw [cas, abs_add_le, abs_cos_le_one, abs_sin_le_one]; norm_num

lemma casC_le (z : ℂ) : ‖Complex.cos z + Complex.sin z‖ ≤ 2 * exp |z.im| := by
  have a : ‖Complex.exp (z * Complex.I)‖ ≤ exp |z.im| := by simp [Complex.norm_exp, neg_le_abs]
  have b : ‖Complex.exp (-z * Complex.I)‖ ≤ exp |z.im| := by simp [Complex.norm_exp, le_abs_self]
  grw [norm_add_le, Complex.cos, Complex.sin, norm_div, norm_div, norm_mul, norm_add_le, norm_sub_le, a, b]
  --> ⊢ (rexp |z.im| + rexp |z.im|) / ‖2‖ + (rexp |z.im| + rexp |z.im|) * ‖Complex.I‖ / ‖2‖ ≤ 2 * rexp |z.im|
  simp; /-> ⊢ rexp |z.im| + rexp |z.im| ≤ 2 * rexp |z.im| -/ linarith

lemma om_le (h0 : 0 < Numerics.h) {k : ℕ} (hk : k < M) : |om k| ≤ K := by
  have M0 := M_pos
  --> M0 : 0 < M
  have : |if 2 * k < M then (k : ℝ) else k - M| ≤ M / 2 := by
    rify at hk
    --> hk : ↑k < ↑M
    rw [abs_le]; /-> ⊢ (-(↑M / 2) ≤ if 2 * k < M then ↑k else ↑k - ↑M) ∧ (if 2 * k < M then ↑k else ↑k - ↑M) ≤ ↑M / 2 -/ split_ifs with h <;> rify at h <;> constructor <;> linarith [k.cast_nonneg (α := ℝ)]
  grw [om, abs_div, abs_mul, this, abs_of_pos h0, abs_of_pos (by positivity), K]
  --> ⊢ 2 * π / ↑M * (↑M / 2) / Numerics.h ≤ π / Numerics.h
  apply le_of_eq; /-> ⊢ 2 * π / ↑M * (↑M / 2) / Numerics.h = π / Numerics.h -/ field_simp

/-- Parseval's identity for the cardinal functions. -/
lemma bell_sq (h0 : 0 < Numerics.h) (NM : N ≤ M) (b : ℕ) (y : ℝ) : ∑ j ∈ range N, |bell b j y| ^ 2 ≤ (2 * K ^ b) ^ 2 := by
  have M0 := M_pos
  --> M0 : 0 < M
  have K0 : 0 < K := div_pos pi_pos h0
  calc _ ≤ ∑ j ∈ range M, |bell b j y| ^ 2 := sum_le_sum_of_subset_of_nonneg (range_mono NM) fun _ _ _ => sq_nonneg _
    _ = ∑ k ∈ range M, ∑ l ∈ range M, wave b k y * wave b l y / M * bell 0 l (xs k + (0 : ℤ) * (M * Numerics.h)) := by
      simp only [sq_abs]
      --> ⊢ ∑ x ∈ range M, bell b x y ^ 2 = …
      simp only [sq, bell, wave_grid h0, sum_mul_sum]
      --> ⊢ ∑ x ∈ range M, ∑ i ∈ range M, ∑ j ∈ range M, cas (2 * π / ↑M * ↑i * ↑x) / ↑M * wave b i y * (cas (2 * π / ↑M * ↑j * ↑x) / ↑M * wave b j y) = ∑ x ∈ range M, ∑ x_1 ∈ range M, wave b x y * wave b x_1 y / ↑M * ∑ x_2 ∈ range M, cas (2 * π / ↑M * ↑x_2 * ↑x_1) / ↑M * (om x_2 ^ 0 * cas (2 * π / ↑M * ↑x * ↑x_2 + ↑0 * (π / 2)))
      rw [sum_comm]
      --> ⊢ ∑ y_1 ∈ range M, ∑ x ∈ range M, ∑ j ∈ range M, cas (2 * π / ↑M * ↑y_1 * ↑x) / ↑M * wave b y_1 y * … = …
      refine sum_congr rfl fun k _ => ?_
      --> k : ℕ;  x✝ : k ∈ range M
      --> ⊢ ∑ x ∈ range M, ∑ j ∈ range M, cas (2 * π / ↑M * ↑k * ↑x) / ↑M * wave b k y * … = ∑ x ∈ range M, wave b k y * wave b x y / ↑M * ∑ x_1 ∈ range M, cas (2 * π / ↑M * ↑x_1 * ↑x) / ↑M * (om x_1 ^ 0 * cas (2 * π / ↑M * ↑k * ↑x_1 + ↑0 * (π / 2)))
      rw [sum_comm]
      --> ⊢ ∑ y_1 ∈ range M, ∑ x ∈ range M, … * (cas (2 * π / ↑M * ↑y_1 * ↑x) / ↑M * wave b y_1 y) = …
      refine sum_congr rfl fun l _ => ?_
      --> l : ℕ;  x✝ : l ∈ range M
      --> ⊢ ∑ x ∈ range M, … * (cas (2 * π / ↑M * ↑l * ↑x) / ↑M * wave b l y) = wave b k y * wave b l y / ↑M * ∑ x ∈ range M, cas (2 * π / ↑M * ↑x * ↑l) / ↑M * (om x ^ 0 * cas (2 * π / ↑M * ↑k * ↑x + ↑0 * (π / 2)))
      rw [mul_sum]
      --> ⊢ … = ∑ i ∈ range M, wave b k y * wave b l y / ↑M * (cas (2 * π / ↑M * ↑i * ↑l) / ↑M * (om i ^ 0 * cas (2 * π / ↑M * ↑k * ↑i + ↑0 * (π / 2))))
      refine sum_congr rfl fun j _ => ?_
      --> j : ℕ;  x✝ : j ∈ range M
      --> ⊢ cas (2 * π / ↑M * ↑k * ↑j) / ↑M * wave b k y * (cas (2 * π / ↑M * ↑l * ↑j) / ↑M * wave b l y) = wave b k y * wave b l y / ↑M * (cas (2 * π / ↑M * ↑j * ↑l) / ↑M * (om j ^ 0 * cas (2 * π / ↑M * ↑k * ↑j + ↑0 * (π / 2))))
      rw [mul_right_comm _ (j : ℝ) l]; simp; /-> ⊢ … = wave b k y * wave b l y / ↑M * (cas (2 * π / ↑M * ↑l * ↑j) / ↑M * cas (2 * π / ↑M * ↑k * ↑j)) -/ ring
    _ ≤ ∑ k ∈ range M, (2 * K ^ b) ^ 2 / M := sum_le_sum fun k hk => by
      --> k : ℕ;  hk : k ∈ range M
      --> ⊢ ∑ l ∈ range M, wave b k y * wave b l y / ↑M * bell 0 l (xs k + ↑0 * (↑M * Numerics.h)) ≤ (2 * K ^ b) ^ 2 / ↑M
      rw [sum_congr rfl fun l hl => congrArg (wave b k y * wave b l y / M * ·) (bell_grid h0 (mem_range.1 hk) (mem_range.1 hl) 0)]
      --> ⊢ (∑ l ∈ range M, wave b k y * wave b l y / ↑M * if l = k then 1 else 0) ≤ (2 * K ^ b) ^ 2 / ↑M
      simp only [mul_ite, mul_one, mul_zero, sum_ite_eq', hk, if_true]
      --> ⊢ wave b k y * wave b k y / ↑M ≤ (2 * K ^ b) ^ 2 / ↑M
      rw [← sq, ← sq_abs, wave, abs_mul, abs_pow, mul_comm 2]
      --> ⊢ (|om k| ^ b * |cas (om k * (y - xs 0) + ↑b * (π / 2))|) ^ 2 / ↑M ≤ (K ^ b * 2) ^ 2 / ↑M
      grw [cas_le, om_le h0 (mem_range.1 hk)]
    _ = _ := by simp; /-> ⊢ ↑M * ((2 * K ^ b) ^ 2 / ↑M) = (2 * K ^ b) ^ 2 -/ field_simp

lemma SC_le (h0 : 0 < Numerics.h) (NM : N ≤ M) {d : ℕ} {z : ℂ} {R : ℕ → ℝ} {B : ℝ} (hR : √(∑ j ∈ range N, R j ^ 2) ≤ B)
    (hB : ∀ j < N, ∑ k ∈ range M, |coef d j k| * exp (|om k| * |z.im|) ≤ R j) (a b : ℕ) (y : ℝ) :
    ‖SC d a b z y‖ ≤ 4 * B * K ^ (a + b) := by
  have K0 : 0 < K := div_pos pi_pos h0
  have B0 := (sqrt_nonneg _).trans hR
  --> B0 : 0 ≤ B
  refine (norm_sum_le_of_le _ fun j hj => norm_mul_le_of_le (r₁ := R j * (2 * K ^ a)) ?_ (Complex.norm_real (bell b j y)).le).trans ?_
  --> j : ℕ;  hj : j ∈ range N  ⊢ ‖∑ k ∈ range M, ↑(coef d j k) * waveC a k z‖ ≤ R j * (2 * K ^ a)
  · grw [← hB j (mem_range.1 hj), sum_mul]
    --> ⊢ … ≤ ∑ i ∈ range M, |coef d j i| * rexp (|om i| * |z.im|) * (2 * K ^ a)
    refine norm_sum_le_of_le _ fun k hk => ?_
    --> k : ℕ;  hk : k ∈ range M
    --> ⊢ ‖↑(coef d j k) * waveC a k z‖ ≤ |coef d j k| * rexp (|om k| * |z.im|) * (2 * K ^ a)
    grw [waveC, norm_mul, norm_mul, casC_le, norm_pow, Complex.norm_real, Complex.norm_real, Real.norm_eq_abs (om k), om_le h0 (mem_range.1 hk)]
    --> ⊢ ‖coef d j k‖ * (K ^ a * (2 * rexp |(↑(om k) * (z - ↑(xs 0)) + ↑(↑a * (π / 2))).im|)) ≤ …
    apply le_of_eq; simp; /-> ⊢ |coef d j k| * (K ^ a * (2 * rexp (|om k| * |z.im|))) = |coef d j k| * rexp (|om k| * |z.im|) * (2 * K ^ a) -/ ring
  --> ⊢ ∑ b_1 ∈ range N, R b_1 * (2 * K ^ a) * ‖bell b b_1 y‖ ≤ 4 * B * K ^ (a + b)
  · simp only [mul_right_comm _ (2 * K ^ a), ← sum_mul, Real.norm_eq_abs]
    --> ⊢ (∑ i ∈ range N, R i * |bell b i y|) * (2 * K ^ a) ≤ 4 * B * K ^ (a + b)
    grw [sum_mul_le_sqrt_mul_sqrt, hR, bell_sq h0 NM, sqrt_sq (by positivity)]
    --> ⊢ B * (2 * K ^ b) * (2 * K ^ a) ≤ 4 * B * K ^ (a + b)
    apply le_of_eq; /-> ⊢ B * (2 * K ^ b) * (2 * K ^ a) = 4 * B * K ^ (a + b) -/ ring

structure Setup : Prop where
  h0 : 0 < Numerics.h
  NM : N ≤ M
  t0 : 0 < tau
  m0 : 0 < mu
  tol0 : 0 < tol
  s0 : 0 < strip
  p0 : 0 < plain
  dec : decay Numerics.h ≤ 0.01
  tang : 3 ≤ touch 0 ∧ 3 ≤ touch 1 ∧ 3 ≤ far ∧ 0.125 ≤ slant (touch 0) ∧ 2.25 ≤ slant (touch 1) ∧ 2.25 ≤ slant far
  good : ∀ j < N, Good 0 j ∧ Good 1 j

def wt (x y : ℝ) : ℝ := exp (-(Q x y / 8))

lemma wt_mul {E : Type} [NormedField E] {u v : E} {C x y : ℝ} (hu : ‖u‖ ≤ C * wt x y) (hv : ‖v‖ ≤ C * wt x y) :
    ‖u * v‖ ≤ C ^ 2 * (ga x * ga y) := by
  have : wt x y * wt x y ≤ ga x * ga y := by simp only [wt, ga, ← exp_add, exp_le_exp]; /-> ⊢ -(Q x y / 8) + -(Q x y / 8) ≤ -(1 / 10) * x ^ 2 + -(1 / 10) * y ^ 2 -/ linarith [Q_ge x y]
  grw [norm_mul_le_of_le hu hv, ← this]; /-> ⊢ C * wt x y * (C * wt x y) ≤ C ^ 2 * (wt x y * wt x y) -/ linarith

/-- A continuous function that continues to a strip in either variable, below an envelope. -/
structure Nice (C : ℝ) (f : ℝ → ℝ → ℝ) : Prop where
  cont : Continuous fun p : P => f p.1 p.2
  inx : ∀ y, ∃ F : ℂ → ℂ, Differentiable ℂ F ∧ (∀ x : ℝ, F x = f x y) ∧ ∀ z : ℂ, |z.im| ≤ 0.45 → ‖F z‖ ≤ C * wt z.re y
  iny : ∀ x, ∃ F : ℂ → ℂ, Differentiable ℂ F ∧ (∀ y : ℝ, F y = f x y) ∧ ∀ z : ℂ, |z.im| ≤ 0.45 → ‖F z‖ ≤ C * wt x z.re

lemma Nice.rule {C h : ℝ} {f g} (hf : Nice C f) (hg : Nice C g) (h0 : 0 < h) (hq : decay h ≤ 0.01) :
    Summable (fun n : ℤ × ℤ => f (n.1 * h) (n.2 * h) * g (n.1 * h) (n.2 * h)) ∧
    |h ^ 2 * ∑' n : ℤ × ℤ, f (n.1 * h) (n.2 * h) * g (n.1 * h) (n.2 * h) - ∫ p : P, f p.1 p.2 * g p.1 p.2| ≤ 162.5 * C ^ 2 * decay h := by
  refine trapezoid (f := fun x y => f x y * g x y) h0 hq (sq_nonneg C) (hf.cont.mul hg.cont) (fun y => ?_) fun x => ?_
  --> y : ℝ  ⊢ RStrip (fun x => f x y * g x y) (C ^ 2 * ga y)
  · obtain ⟨F, F1, F2, F3⟩ := hf.inx y
    --> F : ℂ → ℂ;  F1 : Differentiable ℂ F;  F2 : ∀ (x : ℝ), F ↑x = ↑(f x y)
    --> F3 : ∀ (z : ℂ), |z.im| ≤ 0.45 → ‖F z‖ ≤ C * wt z.re y
    obtain ⟨G, G1, G2, G3⟩ := hg.inx y
    --> G : ℂ → ℂ;  G1 : Differentiable ℂ G;  G2 : ∀ (x : ℝ), G ↑x = ↑(g x y)
    --> G3 : ∀ (z : ℂ), |z.im| ≤ 0.45 → ‖G z‖ ≤ C * wt z.re y
    refine ⟨fun z => F z * G z, ⟨F1.mul G1, fun x t ht => ?_⟩, by simp [F2, G2]⟩
    --> x t : ℝ;  ht : |t| ≤ 0.45  ⊢ ‖(fun z => F z * G z) (↑x + ↑t * Complex.I)‖ ≤ C ^ 2 * ga y * ga x
    exact (wt_mul (F3 _ (by simpa using ht)) (G3 _ (by simpa using ht))).trans (le_of_eq (by simp; /-> ⊢ C ^ 2 * (ga x * ga y) = C ^ 2 * ga y * ga x -/ ring))
  --> x : ℝ  ⊢ RStrip (fun x_1 => f x x_1 * g x x_1) (C ^ 2 * ga x)
  · obtain ⟨F, F1, F2, F3⟩ := hf.iny x
    --> F : ℂ → ℂ;  F1 : Differentiable ℂ F;  F2 : ∀ (y : ℝ), F ↑y = ↑(f x y)
    --> F3 : ∀ (z : ℂ), |z.im| ≤ 0.45 → ‖F z‖ ≤ C * wt x z.re
    obtain ⟨G, G1, G2, G3⟩ := hg.iny x
    --> G : ℂ → ℂ;  G1 : Differentiable ℂ G;  G2 : ∀ (y : ℝ), G ↑y = ↑(g x y)
    --> G3 : ∀ (z : ℂ), |z.im| ≤ 0.45 → ‖G z‖ ≤ C * wt x z.re
    refine ⟨fun z => F z * G z, ⟨F1.mul G1, fun x t ht => ?_⟩, by simp [F2, G2]⟩
    --> F2 : ∀ (y : ℝ), F ↑y = ↑(f x✝ y);  F3 : ∀ (z : ℂ), |z.im| ≤ 0.45 → ‖F z‖ ≤ C * wt x✝ z.re
    --> G2 : ∀ (y : ℝ), G ↑y = ↑(g x✝ y);  G3 : ∀ (z : ℂ), |z.im| ≤ 0.45 → ‖G z‖ ≤ C * wt x✝ z.re;  t : ℝ
    --> ht : |t| ≤ 0.45  ⊢ ‖(fun z => F z * G z) (↑x + ↑t * Complex.I)‖ ≤ C ^ 2 * ga x✝ * ga x
    exact (wt_mul (F3 _ (by simpa using ht)) (G3 _ (by simpa using ht))).trans (le_of_eq (by simp; /-> ⊢ C ^ 2 * (ga x✝ * ga x) = C ^ 2 * ga x✝ * ga x -/ ring))

lemma L2_of_wt {f : P → ℝ} {C : ℝ} (hc : Continuous f) (h : ∀ x y, ‖(f (x, y) : ℂ)‖ ≤ C * wt x y) : L2 f := by
  refine L2_of_bound hc (C := |C|) (c := 0.05) (by norm_num) fun ⟨x, y⟩ => ?_
  --> x✝ : P;  x y : ℝ  ⊢ |f (x, y)| ≤ |C| * rexp (-5e-2 * ((x, y).1 ^ 2 + (x, y).2 ^ 2))
  have := h x y
  --> this : ‖↑(f (x, y))‖ ≤ C * wt x y
  rw [Complex.norm_real] at this
  --> this : ‖f (x, y)‖ ≤ C * wt x y
  exact this.trans (mul_le_mul (le_abs_self _) (exp_le_exp.2 (by linarith [Q_ge x y])) (exp_pos _).le (abs_nonneg _))

lemma Nice.L2 {C f} (h : Nice C f) : L2 fun p => f p.1 p.2 := L2_of_wt (C := C) h.cont fun x y => by
  --> ⊢ ‖↑(f (x, y).1 (x, y).2)‖ ≤ C * wt x y
  obtain ⟨F, -, F2, F3⟩ := h.inx y
  --> F : ℂ → ℂ;  F2 : ∀ (x : ℝ), F ↑x = ↑(f x y);  F3 : ∀ (z : ℂ), |z.im| ≤ 0.45 → ‖F z‖ ≤ C * wt z.re y
  exact F2 x ▸ F3 x (by norm_num)

lemma phi_sm (d : ℕ) : Sm fun p => phi d p.1 p.2 := by unfold Sm phi S row bell wave cas win Q; fun_prop
lemma phi1_sm (d : ℕ) : Sm fun p => phi1 d p.1 p.2 := by unfold Sm phi1 S row bell wave cas win Q g1; fun_prop
lemma phi2_cont (d : ℕ) : Continuous fun p : P => phi2 d p.1 p.2 := by unfold phi2 S row bell wave cas win Q g1 g2; fun_prop
lemma phi2_cont' (d : ℕ) : Continuous fun p : P => phi2 d p.2 p.1 := by unfold phi2 S row bell wave cas win Q g1 g2; fun_prop

lemma resC_diff {s : ℂ → ℕ → ℕ → ℂ} {z w : ℂ → ℂ} (hs : ∀ a b, Differentiable ℂ (s · a b)) (hz : Differentiable ℂ z)
    (hw : Differentiable ℂ w) :
    Differentiable ℂ (fun t => winC (z t) (w t) * s t 0 0) ∧ Differentiable ℂ fun t => resC (s t) (z t) (w t) := by
  unfold resC winC g1C g2C UxC UyC UxxC UyyC exC qxC qyC QC
  constructor <;> fun_prop

lemma Setup.bounds (s : Setup) {z w : ℂ} (h : Near z w) {σ : ℕ → ℕ → ℂ} (hs : ∀ a b, ‖σ a b‖ ≤ 4 * strip * K ^ (a + b)) :
    let C := strip * envelope (touch 0) (touch 1) 0 * wt z.re w.re
    ‖winC z w * σ 0 0‖ ≤ C ∧ ‖resC σ z w‖ ≤ C ∧ ‖winC z w * (σ 1 0 + (g1C z w + UxC z w) * σ 0 0)‖ ≤ C ∧
      ‖winC z w * (σ 0 1 + (g1C w z + UyC z w) * σ 0 0)‖ ≤ C :=
  h.bounds s.t0 s.m0 (div_pos pi_pos s.h0).le s.tang.1 s.tang.2.1 s.tang.2.2.2.1 s.tang.2.2.2.2.1 (Q_nonneg _ _) s.s0.le hs

lemma Good.sum {d j : ℕ} (g : Good d j) {z : ℂ} (hz : |z.im| ≤ 0.45) :
    ∑ k ∈ range M, |coef d j k| * exp (|om k| * |z.im|) ≤ Numerics.strips d j := by
  grw [← g.strip]; unfold grow; /-> ⊢ ∑ k ∈ range M, |coef d j k| * rexp (|om k| * |z.im|) ≤ ∑ k ∈ range M, |coef d j k| * rexp (|om k| * 0.45) -/ gcongr

lemma Setup.resC_real (s : Setup) (x y : ℝ) : resC (fun a b => S 0 a b x y) x y = res x y := by
  simp only [resC, res, phi, phi2, W, winC_real, g1C_real, g2C_real, UxC_real, UyC_real, UxxC_real, UyyC_real, S_symm s.NM, win_symm x y]
  push_cast; ring

lemma Setup.nice (s : Setup) :
    Nice (strip * envelope (touch 0) (touch 1) 0) (phi 0) ∧ Nice (strip * envelope (touch 0) (touch 1) 0) res := by
  have d : ∀ d a b y, Differentiable ℂ (SC d a b · y) := fun d a b y => by unfold SC waveC; /-> d a b : ℕ;  y : ℝ  ⊢ Differentiable ℂ fun x => ∑ j ∈ range N, (∑ k ∈ range M, ↑(coef d j k) * (↑(om k) ^ a * (Complex.cos (↑(om k) * (x - ↑(xs 0)) + ↑(↑a * (π / 2))) + Complex.sin (↑(om k) * (x - ↑(xs 0)) + ↑(↑a * (π / 2)))))) * ↑(bell b j y) -/ fun_prop
  have dx := fun y : ℝ => resC_diff (s := fun z a b => SC 0 a b z y) (fun a b => d 0 a b y) differentiable_id (differentiable_const (y : ℂ))
  --> dx : ∀ (y : ℝ), (Differentiable ℂ fun t => winC (id t) ↑y * SC 0 0 0 t y) ∧ Differentiable ℂ fun t => resC (fun a b => SC 0 a b t y) (id t) ↑y
  have dy := fun x : ℝ => resC_diff (s := fun z a b => SC 1 b a z x) (fun a b => d 1 b a x) (differentiable_const (x : ℂ)) differentiable_id
  --> dy : ∀ (x : ℝ), (Differentiable ℂ fun t => winC (↑x) (id t) * SC 1 0 0 t x) ∧ Differentiable ℂ fun t => resC (fun a b => SC 1 b a t x) (↑x) (id t)
  have bx := fun (y : ℝ) (z : ℂ) (hz : |z.im| ≤ 0.45) => s.bounds (z := z) (w := y) (by simpa [Near] using hz)
    fun a b => SC_le s.h0 s.NM (B := strip) (le_max_left _ _) (fun j hj => (s.good j hj).1.sum hz) a b y
  --> bx : ∀ (y : ℝ) (z : ℂ), |z.im| ≤ 0.45 → have C := strip * envelope (touch 0) (touch 1) 0 * wt z.re (↑y).re; ‖winC z ↑y * SC 0 0 0 z y‖ ≤ C ∧ ‖resC (fun a b => SC 0 a b z y) z ↑y‖ ≤ C ∧ ‖winC z ↑y * (SC 0 1 0 z y + (g1C z ↑y + UxC z ↑y) * SC 0 0 0 z y)‖ ≤ C ∧ ‖winC z ↑y * (SC 0 0 1 z y + (g1C (↑y) z + UyC z ↑y) * SC 0 0 0 z y)‖ ≤ C
  have bY := fun (x : ℝ) (z : ℂ) (hz : |z.im| ≤ 0.45) => s.bounds (z := x) (w := z) (by simpa [Near] using hz)
    (σ := fun a b => SC 1 b a z x) fun a b => add_comm a b ▸ SC_le s.h0 s.NM (B := strip) (le_max_right _ _) (fun j hj => (s.good j hj).2.sum hz) b a x
  --> bY : ∀ (x : ℝ) (z : ℂ), |z.im| ≤ 0.45 → have C := strip * envelope (touch 0) (touch 1) 0 * wt (↑x).re z.re; ‖winC (↑x) z * SC 1 0 0 z x‖ ≤ C ∧ ‖resC (fun a b => SC 1 b a z x) (↑x) z‖ ≤ C ∧ ‖winC (↑x) z * (SC 1 0 1 z x + (g1C (↑x) z + UxC (↑x) z) * SC 1 0 0 z x)‖ ≤ C ∧ ‖winC (↑x) z * (SC 1 1 0 z x + (g1C z ↑x + UyC (↑x) z) * SC 1 0 0 z x)‖ ≤ C
  exact ⟨⟨(phi_sm 0).continuous,
      fun y => ⟨_, (dx y).1, fun x => by simp [phi, winC_real, SC_real], fun z hz => (bx y z hz).1⟩,
      fun x => ⟨_, (dy x).1, fun y => by simp [phi, winC_real, SC_real, S_symm s.NM], fun z hz => (bY x z hz).1⟩⟩,
    (((W_cont.sub continuous_const).mul (phi_sm 0).continuous).sub (phi2_cont 0)).sub (phi2_cont' 1),
      fun y => ⟨_, (dx y).2, fun x => by simp only [id, SC_real, s.resC_real], fun z hz => (bx y z hz).2.1⟩,
      fun x => ⟨_, (dy x).2, fun y => by simp only [id, SC_real, S_symm s.NM, s.resC_real], fun z hz => (bY x z hz).2.1⟩⟩

lemma Setup.observable (s : Setup) : ∃ g : Hs, NN g g = (∫ p : P, phi 0 p.1 p.2 * phi 0 p.1 p.2) ∧
    EE g g - mu * NN g g = (∫ p : P, phi 0 p.1 p.2 * res p.1 p.2) ∧
    ∀ f, (EE f g - mu * NN f g) ^ 2 ≤ (∫ p : P, res p.1 p.2 * res p.1 p.2) * NN f f := by
  have b := fun x y : ℝ => (s.bounds (near_real x y) fun a b =>
    SC_le s.h0 s.NM (z := x) (B := strip) (le_max_left _ _) (fun j hj => (s.good j hj).1.sum (by norm_num)) a b y).2.2
  --> b : ∀ (x y : ℝ), ‖winC ↑x ↑y * (SC 0 1 0 (↑x) y + (g1C ↑x ↑y + UxC ↑x ↑y) * SC 0 0 0 (↑x) y)‖ ≤ strip * envelope (touch 0) (touch 1) 0 * wt (↑x).re (↑y).re ∧ ‖winC ↑x ↑y * (SC 0 0 1 (↑x) y + (g1C ↑y ↑x + UyC ↑x ↑y) * SC 0 0 0 (↑x) y)‖ ≤ strip * envelope (touch 0) (touch 1) 0 * wt (↑x).re (↑y).re
  simp only [SC_real, winC_real, g1C_real, UxC_real, UyC_real] at b
  --> b : ∀ (x y : ℝ), ‖↑(win x y) * (↑(S 0 1 0 x y) + (↑(g1 x y) + ↑(Ux x y)) * ↑(S 0 0 0 x y))‖ ≤ … ∧ ‖↑(win x y) * (↑(S 0 0 1 x y) + (↑(g1 y x) + ↑(Uy x y)) * ↑(S 0 0 0 x y))‖ ≤ …
  have sY : Sm fun p => phi1 1 p.2 p.1 := by unfold Sm phi1 S row bell wave cas win Q g1; fun_prop
  refine Gap.observable (XX := phi2 0) (YY := fun x y => phi2 1 y x) (phi_sm 0) (phi1_sm 0) sY (phi_deriv 0)
    (fun x y => ?_) (phi1_deriv 0) (fun x y => phi1_deriv 1 y x) (fun _ _ => rfl) s.nice.1.L2 s.nice.2.L2
    (L2_of_wt ((phi1_sm 0).add (Ux_sm.mul (phi_sm 0))).continuous fun x y => le_trans (le_of_eq (congrArg _ ?_)) (b x y).1)
    (L2_of_wt (sY.add (Uy_sm.mul (phi_sm 0))).continuous fun x y => le_trans (le_of_eq (congrArg _ ?_)) (b x y).2)
  --> x y : ℝ  ⊢ HasDerivAt (fun y => phi 0 (x, y).1 (x, y).2) (phi1 1 (x, y).2 (x, y).1) y
  · simpa only [phi, S_symm s.NM, win_symm x] using phi_deriv 1 y x
  --> x y : ℝ
  --> ⊢ ↑(phi1 0 (x, y).1 (x, y).2 + Ux (x, y).1 (x, y).2 * phi 0 (x, y).1 (x, y).2) = ↑(win x y) * (↑(S 0 1 0 x y) + (↑(g1 x y) + ↑(Ux x y)) * ↑(S 0 0 0 x y))
  · simp only [phi, phi1]; push_cast; /-> ⊢ ↑(win x y) * (↑(S 0 1 0 x y) + ↑(g1 x y) * ↑(S 0 0 0 x y)) + ↑(Ux x y) * (↑(win x y) * ↑(S 0 0 0 x y)) = … -/ ring
  --> x y : ℝ
  --> ⊢ ↑(phi1 1 (x, y).2 (x, y).1 + Uy (x, y).1 (x, y).2 * phi 0 (x, y).1 (x, y).2) = ↑(win x y) * (↑(S 0 0 1 x y) + (↑(g1 y x) + ↑(Uy x y)) * ↑(S 0 0 0 x y))
  · simp only [phi, phi1, S_symm s.NM, win_symm x y]; push_cast; /-> ⊢ ↑(win x y) * (↑(S 0 0 1 x y) + ↑(g1 y x) * ↑(S 0 0 0 x y)) + ↑(Uy x y) * (↑(win x y) * ↑(S 0 0 0 x y)) = … -/ ring

end Gap
end

/-! The trial function on the infinite lattice, and the conclusion. -/
noncomputable section
namespace Gap
open Finset Real
open Numerics (M N xs val win inside g1 g2 gmax target tol strip plain line Q tau mu envelope touch far edge lattice total Wgrid)

lemma Wgrid_eq {i j : ℕ} (hin : inside i j = 1) : Wgrid i j = W (xs i) (xs j) - mu := by
  have e : ∀ n, Numerics.ex1 n i * Numerics.ex2 n j * Numerics.ex3 n (i + j) = Numerics.ex n (xs i) (xs j) := fun n => by
    --> n : ℕ  ⊢ Numerics.ex1 n i * Numerics.ex2 n j * Numerics.ex3 n (i + j) = Numerics.ex n (xs i) (xs j)
    rw [Numerics.ex1, Numerics.ex2, Numerics.ex3, Numerics.ex, Numerics.qf,
      show 2 * xs 0 + (i + j : ℕ) * Numerics.h = xs i + xs j by simp only [xs]; push_cast; /-> ⊢ 2 * ((0 - ↑(N / 2)) * Numerics.h) + (↑i + ↑j) * Numerics.h = (↑i - ↑(N / 2)) * Numerics.h + (↑j - ↑(N / 2)) * Numerics.h -/ ring]
    simp only [mul_assoc, ← exp_add]; congr 2; /-> ⊢ (Numerics.qa n - Numerics.qb n / 2) * (xs i - Numerics.cx n) ^ 2 + (Numerics.qc n - Numerics.qb n / 2) * (xs j - Numerics.cy n) ^ 2 + Numerics.qb n / 2 * (xs i + xs j - Numerics.cx n - Numerics.cy n) ^ 2 = Numerics.qa n * (xs i - Numerics.cx n) ^ 2 + Numerics.qb n * ((xs i - Numerics.cx n) * (xs j - Numerics.cy n)) + Numerics.qc n * (xs j - Numerics.cy n) ^ 2 -/ ring
  rw [Wgrid, if_pos hin]
  --> ⊢ Numerics.Wpoint i j - mu = W (xs i) (xs j) - mu
  simp only [Numerics.Wpoint, e, W, Numerics.Ux, Numerics.Uy, Numerics.Uxx, Numerics.Uyy, sum4]; ring

def pt (i : ℕ) (m : ℤ) : ℝ := xs i + m * (M * Numerics.h)
def site (p : ℕ × ℕ) : ℤ × ℤ := (p.1 - (N / 2 : ℕ), p.2 - (N / 2 : ℕ))
def core : Finset (ℕ × ℕ) := (range N ×ˢ range N).filter fun p => inside p.1 p.2 = 1

lemma pt_zero (i : ℕ) : pt i 0 = xs i := by simp [pt]

lemma Setup.S_grid (s : Setup) (d a i : ℕ) {j : ℕ} (hj : j < M) (m n : ℤ) :
    S d a 0 (pt i m) (pt j n) = if j < N then row d a j (xs i) else 0 := by
  rw [S, pt.eq_1 j, sum_congr rfl fun k hk => congrArg (row d a k (pt i m) * ·) (bell_grid s.h0 hj ((mem_range.1 hk).trans_le s.NM) n), ← pt_zero i]
  --> ⊢ (∑ k ∈ range N, row d a k (pt i m) * if k = j then 1 else 0) = if j < N then row d a j (pt i 0) else 0
  simp only [row, pt, wave_grid s.h0]
  --> ⊢ (∑ x ∈ range N, (∑ x_1 ∈ range M, coef d x x_1 * (Numerics.om x_1 ^ a * cas (2 * π / ↑M * ↑i * ↑x_1 + ↑a * (π / 2)))) * if x = j then 1 else 0) = if j < N then ∑ x ∈ range M, coef d j x * (Numerics.om x ^ a * cas (2 * π / ↑M * ↑i * ↑x + ↑a * (π / 2))) else 0
  simp

lemma Setup.S_value (s : Setup) (d : ℕ) {i j : ℕ} (hi : i < M) (hj : j < M) (m n : ℤ) : S d 0 0 (pt i m) (pt j n) = sv d i j := by
  rw [s.S_grid d 0 i hj, row_eq s.NM, ← pt_zero i, pt,
    sum_congr rfl fun k hk => congrArg (sv d k j * ·) (bell_grid s.h0 hi ((mem_range.1 hk).trans_le s.NM) 0)]
  --> ⊢ (if j < N then ∑ k ∈ range N, sv d k j * if k = i then 1 else 0 else 0) = sv d i j
  by_cases h : inside i j = 1
  --> h : inside i j = 1
  · rw [inside_iff] at h; /-> h : i < N ∧ j < N ∧ Q (xs i) (xs j) ≤ edge -/ simp [h.1, h.2.1]
  --> h : ¬inside i j = 1
  · simp [sv_out h]

lemma Setup.inner (s : Setup) {i j : ℕ} (h : inside i j = 1) :
    phi 0 (xs i) (xs j) = val 0 i j ∧ res (xs i) (xs j) = defect 0 i j + defect 1 j i := by
  obtain ⟨hi, hj, -⟩ := (inside_iff i j).1 h
  --> hi : i < N;  hj : j < N
  have iM := hi.trans_le s.NM
  --> iM : i < M
  have jM := hj.trans_le s.NM
  --> jM : j < M
  have a := s.S_value 0 iM jM 0 0
  --> a : S 0 0 0 (pt i 0) (pt j 0) = sv 0 i j
  have b := s.S_value 1 jM iM 0 0
  --> b : S 1 0 0 (pt j 0) (pt i 0) = sv 1 j i
  have c := fun a => s.S_grid 0 a i jM 0 0
  --> c : ∀ (a : ℕ), S 0 a 0 (pt i 0) (pt j 0) = if j < N then row 0 a j (xs i) else 0
  have d := fun a => s.S_grid 1 a j iM 0 0
  --> d : ∀ (a : ℕ), S 1 a 0 (pt j 0) (pt i 0) = if i < N then row 1 a i (xs j) else 0
  simp only [pt_zero, if_pos hi, if_pos hj] at a b c d
  --> a : S 0 0 0 (xs i) (xs j) = sv 0 i j;  b : S 1 0 0 (xs j) (xs i) = sv 1 j i
  --> c : ∀ (a : ℕ), S 0 a 0 (xs i) (xs j) = row 0 a j (xs i)
  --> d : ∀ (a : ℕ), S 1 a 0 (xs j) (xs i) = row 1 a i (xs j)
  have v : phi 0 (xs i) (xs j) = val 0 i j := by rw [phi, a, sv]; /-> ⊢ win (xs i) (xs j) * (Numerics.val 0 i j / win (xs i) (xs j)) = Numerics.val 0 i j -/ exact mul_div_cancel₀ _ (exp_ne_zero _)
  refine ⟨v, ?_⟩
  --> ⊢ res (xs i) (xs j) = defect 0 i j + defect 1 j i
  rw [res, v, phi2, phi2, a, b, c, c, d, d, defect, defect, if_pos h, if_pos ((inside_symm i j).2 h), target, target,
    if_pos rfl, if_neg one_ne_zero, Wgrid_eq h, val_symm]
  ring

lemma Setup.outer (s : Setup) {d i j : ℕ} (g : ∀ j < N, Good d j) (hi : i < M) (hj : j < M) (h : ¬inside i j = 1) {m n : ℤ}
    (hQ : Q (pt i m) (pt j n) < far) :
    |phi2 d (pt i m) (pt j n)| ≤ Numerics.cap 0.125 (touch 0) 0 * wt (pt i m) (pt j n) * tol := by
  rw [phi2, s.S_value d hi hj, sv_out h, s.S_grid d 2 i hj, s.S_grid d 1 i hj]
  --> ⊢ |win (pt i m) (pt j n) * (((if j < N then row d 2 j (xs i) else 0) + 2 * g1 (pt i m) (pt j n) * if j < N then row d 1 j (xs i) else 0) + (g2 (pt i m) (pt j n) + g1 (pt i m) (pt j n) ^ 2) * 0)| ≤ …
  generalize pt i m = x at *
  --> x : ℝ;  hQ : Q x (pt j n) < far
  --> ⊢ |win x (pt j n) * ((… + 2 * g1 x (pt j n) * …) + (g2 x (pt j n) + g1 x (pt j n) ^ 2) * 0)| ≤ Numerics.cap 0.125 (touch 0) 0 * wt x (pt j n) * tol
  generalize pt j n = y at *
  --> y : ℝ;  hQ : Q x y < far
  --> ⊢ |win x y * ((… + 2 * g1 x y * …) + (g2 x y + g1 x y ^ 2) * 0)| ≤ Numerics.cap 0.125 (touch 0) 0 * wt x y * tol
  have w : |win x y| ≤ Numerics.cap 0.125 (touch 0) 0 * wt x y := by
    have := (near_real x y).win s.t0 s.tang.1 s.tang.2.2.2.1 (Q_nonneg _ _)
    --> this : ‖winC ↑x ↑y‖ * rexp (0.125 * Q (↑x).re (↑y).re) ≤ Numerics.cap 0.125 (touch 0) 0
    rw [winC_real, Complex.norm_real, Real.norm_eq_abs, Complex.ofReal_re, Complex.ofReal_re] at this
    --> this : |win x y| * rexp (0.125 * Q x y) ≤ Numerics.cap 0.125 (touch 0) 0
    grw [wt, ← this, mul_assoc, ← exp_add, show 0.125 * Q x y + -(Q x y / 8) = 0 by ring, exp_zero, mul_one]
  have w0 := (abs_nonneg _).trans w
  --> w0 : 0 ≤ Numerics.cap 0.125 (touch 0) 0 * wt x y
  split_ifs with jN
  swap
  --> jN : ¬j < N
  --> ⊢ |win x y * (0 + 2 * g1 x y * 0 + (g2 x y + g1 x y ^ 2) * 0)| ≤ Numerics.cap 0.125 (touch 0) 0 * wt x y * tol
  · simpa using mul_nonneg w0 s.tol0.le
  --> jN : j < N
  --> ⊢ |win x y * (row d 2 j (xs i) + 2 * g1 x y * row d 1 j (xs i) + (g2 x y + g1 x y ^ 2) * 0)| ≤ …
  have t := s.t0
  --> t : 0 < tau
  have q := Q_nonneg x y
  --> q : 0 ≤ Q x y
  have b : |g1 x y| ≤ gmax := by
    have := ((near_real x y).window t).1
    --> this : ‖g1C ↑x ↑y‖ ^ 2 ≤ 45 * tau ^ 2 * (Q (↑x).re (↑y).re + 0.15) ^ 7
    rw [g1C_real, Complex.norm_real, Real.norm_eq_abs, Complex.ofReal_re, Complex.ofReal_re] at this
    --> this : |g1 x y| ^ 2 ≤ 45 * tau ^ 2 * (Q x y + 0.15) ^ 7
    refine le_of_sq_le_sq (this.trans ?_) (by unfold gmax; /-> ⊢ 0 ≤ 8 * tau * (far + 1) ^ 4 -/ positivity)
    --> ⊢ 45 * tau ^ 2 * (Q x y + 0.15) ^ 7 ≤ gmax ^ 2
    grw [show Q x y + 0.15 ≤ far + 1 by linarith, pow_le_pow_right₀ (a := far + 1) (by linarith) (show 7 ≤ 8 by norm_num), gmax]
    --> ⊢ 45 * tau ^ 2 * (far + 1) ^ 8 ≤ (8 * tau * (far + 1) ^ 4) ^ 2
    linarith [sq_nonneg (tau * (far + 1) ^ 4)]
  have e := (le_abs_self _).trans ((g j jN).defect i hi)
  --> e : defect d i j ≤ tol
  rw [defect, if_neg h] at e
  --> e : |row d 2 j (xs i)| + 2 * gmax * |row d 1 j (xs i)| ≤ tol
  rw [mul_zero, add_zero, abs_mul]
  --> ⊢ |win x y| * |row d 2 j (xs i) + 2 * g1 x y * row d 1 j (xs i)| ≤ Numerics.cap 0.125 (touch 0) 0 * wt x y * tol
  refine mul_le_mul w ?_ (abs_nonneg _) w0
  --> ⊢ |row d 2 j (xs i) + 2 * g1 x y * row d 1 j (xs i)| ≤ tol
  grw [abs_add_le, abs_mul, abs_mul, b, abs_two]; /-> ⊢ |row d 2 j (xs i)| + 2 * gmax * |row d 1 j (xs i)| ≤ tol -/ linarith

lemma Setup.lattice (s : Setup) (n : ℤ × ℤ) :
    ‖res (n.1 * Numerics.h) (n.2 * Numerics.h)‖ ≤ Numerics.lattice * wt (n.1 * Numerics.h) (n.2 * Numerics.h) ∧
    (n ∉ core.image site → ‖phi 0 (n.1 * Numerics.h) (n.2 * Numerics.h)‖ ≤ Numerics.lattice * wt (n.1 * Numerics.h) (n.2 * Numerics.h)) := by
  have w0 : ∀ x y, 0 < wt x y := fun _ _ => exp_pos _
  rcases le_or_gt far (Q (n.1 * Numerics.h) (n.2 * Numerics.h)) with hQ | hQ
  --> hQ : far ≤ Q (↑n.1 * Numerics.h) (↑n.2 * Numerics.h)
  · generalize n.1 * Numerics.h = x at *
    --> x : ℝ;  hQ : far ≤ Q x (↑n.2 * Numerics.h)
    --> ⊢ ‖res x (↑n.2 * Numerics.h)‖ ≤ Numerics.lattice * wt x (↑n.2 * Numerics.h) ∧ (n ∉ image site core → ‖phi 0 x (↑n.2 * Numerics.h)‖ ≤ Numerics.lattice * wt x (↑n.2 * Numerics.h))
    generalize n.2 * Numerics.h = y at *
    --> y : ℝ;  hQ : far ≤ Q x y
    --> ⊢ ‖res x y‖ ≤ Numerics.lattice * wt x y ∧ (n ∉ image site core → ‖phi 0 x y‖ ≤ Numerics.lattice * wt x y)
    obtain ⟨-, -, f3, -, -, fs⟩ := s.tang
    --> f3 : 3 ≤ far;  fs : 2.25 ≤ Numerics.slant far
    obtain ⟨a, b, -⟩ := (near_real x y).bounds s.t0 s.m0 (div_pos pi_pos s.h0).le f3 f3 (by linarith) fs hQ s.p0.le
      fun a b => SC_le s.h0 s.NM (d := 0) (z := x) (R := Numerics.plains 0) (B := plain) le_rfl (fun j hj => by simpa using (s.good j hj).1.plain) a b y
    --> a : ‖winC ↑x ↑y * SC 0 0 0 (↑x) y‖ ≤ plain * envelope far far far * rexp (-(Q (↑x).re (↑y).re / 8))
    --> b : ‖resC (fun a b => SC 0 a b (↑x) y) ↑x ↑y‖ ≤ plain * envelope far far far * rexp (-(Q (↑x).re (↑y).re / 8))
    simp only [SC_real, s.resC_real, winC_real, ← Complex.ofReal_mul, Complex.norm_real] at a b
    --> a : ‖win x y * S 0 0 0 x y‖ ≤ plain * envelope far far far * rexp (-(Q (↑x).re (↑y).re / 8))
    --> b : ‖res x y‖ ≤ plain * envelope far far far * rexp (-(Q (↑x).re (↑y).re / 8))
    have c := mul_le_mul_of_nonneg_right (show plain * envelope far far far ≤ Numerics.lattice from le_max_right _ _) (w0 x y).le
    --> c : plain * envelope far far far * wt x y ≤ Numerics.lattice * wt x y
    exact ⟨b.trans c, fun _ => a.trans c⟩
  --> hQ : Q (↑n.1 * Numerics.h) (↑n.2 * Numerics.h) < far
  have t := s.tol0
  --> t : 0 < tol
  have c : 2 * tol * max (exp (edge / 8)) (Numerics.cap 0.125 (touch 0) 0) ≤ Numerics.lattice := le_max_left _ _
  have split : ∀ k : ℤ, ∃ i < M, ∃ m : ℤ, k = i - (N / 2 : ℕ) + m * M ∧ k * Numerics.h = pt i m := fun k => by
    --> k : ℤ  ⊢ ∃ i < M, ∃ m, k = ↑i - ↑(N / 2) + m * ↑M ∧ ↑k * Numerics.h = pt i m
    have M0 : (0 : ℤ) < M := by exact_mod_cast M_pos
    obtain ⟨i, hi⟩ := Int.eq_ofNat_of_zero_le (Int.emod_nonneg (k + (N / 2 : ℕ)) M0.ne')
    --> i : ℕ;  hi : (k + ↑(N / 2)) % ↑M = ↑i
    have l := Int.emod_lt_of_pos (k + (N / 2 : ℕ)) M0
    --> l : (k + ↑(N / 2)) % ↑M < ↑M
    have e := Int.emod_add_mul_ediv (k + (N / 2 : ℕ)) M
    --> e : (k + ↑(N / 2)) % ↑M + ↑M * ((k + ↑(N / 2)) / ↑M) = k + ↑(N / 2)
    rw [hi] at l e
    --> l : ↑i < ↑M;  e : ↑i + ↑M * ((k + ↑(N / 2)) / ↑M) = k + ↑(N / 2)
    generalize (k + (N / 2 : ℕ)) / M = m at e
    --> m : ℤ;  e : ↑i + ↑M * m = k + ↑(N / 2)
    have e' : k = i - (N / 2 : ℕ) + m * M := by linarith
    refine ⟨i, by exact_mod_cast l, m, e', ?_⟩
    --> ⊢ ↑k * Numerics.h = pt i m
    rw [e', pt, xs]; simp only [Int.cast_add, Int.cast_sub, Int.cast_mul, Int.cast_natCast]; /-> ⊢ (↑i - ↑(N / 2) + ↑m * ↑M) * Numerics.h = (↑i - ↑(N / 2)) * Numerics.h + ↑m * (↑M * Numerics.h) -/ ring
  obtain ⟨i, hi, a, ia, ea⟩ := split n.1
  --> i : ℕ;  hi : i < M;  a : ℤ;  ia : n.1 = ↑i - ↑(N / 2) + a * ↑M;  ea : ↑n.1 * Numerics.h = pt i a
  obtain ⟨j, hj, b, jb, eb⟩ := split n.2
  --> j : ℕ;  hj : j < M;  b : ℤ;  jb : n.2 = ↑j - ↑(N / 2) + b * ↑M;  eb : ↑n.2 * Numerics.h = pt j b
  rw [ea, eb] at hQ ⊢
  --> hQ : Q (pt i a) (pt j b) < far
  --> ⊢ ‖res (pt i a) (pt j b)‖ ≤ Numerics.lattice * wt (pt i a) (pt j b) ∧ (n ∉ image site core → ‖phi 0 (pt i a) (pt j b)‖ ≤ Numerics.lattice * wt (pt i a) (pt j b))
  have w1 := w0 (pt i a) (pt j b)
  --> w1 : 0 < wt (pt i a) (pt j b)
  grw [← c]
  --> ⊢ ‖res (pt i a) (pt j b)‖ ≤ 2 * tol * max (rexp (edge / 8)) (Numerics.cap 0.125 (touch 0) 0) * wt (pt i a) (pt j b) ∧ (n ∉ image site core → ‖phi 0 (pt i a) (pt j b)‖ ≤ 2 * tol * max (rexp (edge / 8)) (Numerics.cap 0.125 (touch 0) 0) * wt (pt i a) (pt j b))
  by_cases h : inside i j = 1
  --> h : inside i j = 1
  · obtain ⟨iN, jN, q⟩ := (inside_iff i j).1 h
    --> iN : i < N;  jN : j < N;  q : Q (xs i) (xs j) ≤ edge
    obtain ⟨rfl, rfl⟩ : a = 0 ∧ b = 0 := by
      have L : 0 < M * Numerics.h := mul_pos (by exact_mod_cast M_pos) s.h0
      have : ((7 * a * a + 6 * a * b + 7 * b * b : ℤ) : ℝ) < 7 := by
        refine lt_of_mul_lt_mul_right ?_ (sq_nonneg (M * Numerics.h))
        --> ⊢ ↑(7 * a * a + 6 * a * b + 7 * b * b) * (↑M * Numerics.h) ^ 2 < 7 * (↑M * Numerics.h) ^ 2
        have p := Q_nonneg (3 * xs i + a * (M * Numerics.h)) (3 * xs j + b * (M * Numerics.h))
        --> p : 0 ≤ Q (3 * xs i + ↑a * (↑M * Numerics.h)) (3 * xs j + ↑b * (↑M * Numerics.h))
        replace hQ := (lt_div_iff₀ (by norm_num)).1 (lt_min_iff.1 hQ).2
        --> hQ : Q (pt i a) (pt j b) * 1.5 < 0.7 * (↑M * Numerics.h) ^ 2 - 3 * edge
        simp only [Q, pt] at p q hQ
        --> q : (7 * xs i * xs i + 6 * xs i * xs j + 7 * xs j * xs j) / 10 ≤ edge
        --> p : 0 ≤ (7 * (3 * xs i + ↑a * (↑M * Numerics.h)) * (3 * xs i + ↑a * (↑M * Numerics.h)) + 6 * (3 * xs i + ↑a * (↑M * Numerics.h)) * (3 * xs j + ↑b * (↑M * Numerics.h)) + 7 * (3 * xs j + ↑b * (↑M * Numerics.h)) * (3 * xs j + ↑b * (↑M * Numerics.h))) / 10
        --> hQ : (7 * (xs i + ↑a * (↑M * Numerics.h)) * (xs i + ↑a * (↑M * Numerics.h)) + 6 * (xs i + ↑a * (↑M * Numerics.h)) * (xs j + ↑b * (↑M * Numerics.h)) + 7 * (xs j + ↑b * (↑M * Numerics.h)) * (xs j + ↑b * (↑M * Numerics.h))) / 10 * 1.5 < …
        push_cast; /-> ⊢ (7 * ↑a * ↑a + 6 * ↑a * ↑b + 7 * ↑b * ↑b) * (↑M * Numerics.h) ^ 2 < 7 * (↑M * Numerics.h) ^ 2 -/ linarith
      have l : 7 * a * a + 6 * a * b + 7 * b * b < 7 := by exact_mod_cast this
      clear * - l
      obtain ⟨a1, a2⟩ := abs_lt.1 (abs_lt_of_sq_lt_sq (a := a) (b := 2) (by nlinarith [sq_nonneg (a + b)]) (by norm_num))
      --> a1 : -2 < a;  a2 : a < 2
      obtain ⟨b1, b2⟩ := abs_lt.1 (abs_lt_of_sq_lt_sq (a := b) (b := 2) (by nlinarith [sq_nonneg (a + b)]) (by norm_num))
      --> b1 : -2 < b;  b2 : b < 2
      interval_cases a <;> interval_cases b <;> omega
    --> ⊢ ‖res (pt i 0) (pt j 0)‖ ≤ … * wt (pt i 0) (pt j 0) ∧ (n ∉ image site core → ‖phi 0 (pt i 0) (pt j 0)‖ ≤ … * wt (pt i 0) (pt j 0))
    refine ⟨?_, fun hn => (hn (mem_image.2 ⟨(i, j), by simp [core, iN, jN, h], Prod.ext (by simp [site, ia]) (by simp [site, jb])⟩)).elim⟩
    --> ⊢ ‖res (pt i 0) (pt j 0)‖ ≤ 2 * tol * max (rexp (edge / 8)) (Numerics.cap 0.125 (touch 0) 0) * wt (pt i 0) (pt j 0)
    grw [pt_zero, pt_zero, (s.inner h).2, Real.norm_eq_abs, abs_add_le, (s.good j jN).1.defect i hi, (s.good i iN).2.defect j hj,
      wt, ← le_max_left, q, mul_assoc (2 * tol), ← exp_add]
    --> ⊢ tol + tol ≤ 2 * tol * rexp (edge / 8 + -(edge / 8))
    simp [two_mul]
  --> h : ¬inside i j = 1
  · have z : phi 0 (pt i a) (pt j b) = 0 := by rw [phi, s.S_value 0 hi hj, sv_out h, mul_zero]
    refine ⟨?_, fun _ => by rw [z, norm_zero]; /-> x✝ : n ∉ image site core  ⊢ 0 ≤ 2 * tol * max (rexp (edge / 8)) (Numerics.cap 0.125 (touch 0) 0) * wt (pt i a) (pt j b) -/ positivity⟩
    --> ⊢ ‖res (pt i a) (pt j b)‖ ≤ 2 * tol * max (rexp (edge / 8)) (Numerics.cap 0.125 (touch 0) 0) * wt (pt i a) (pt j b)
    grw [res, z, mul_zero, zero_sub, Real.norm_eq_abs, abs_sub, abs_neg, s.outer (fun j hj => (s.good j hj).1) hi hj h hQ,
      s.outer (fun j hj => (s.good j hj).2) hj hi (mt (inside_symm i j).1 h) (by rwa [Q_symm]), ← le_max_right,
      show wt (pt j b) (pt i a) = wt (pt i a) (pt j b) by rw [wt, wt, Q_symm]]
    --> ⊢ Numerics.cap 0.125 (touch 0) 0 * wt (pt i a) (pt j b) * tol + Numerics.cap 0.125 (touch 0) 0 * wt (pt i a) (pt j b) * tol ≤ 2 * tol * Numerics.cap 0.125 (touch 0) 0 * wt (pt i a) (pt j b)
    linarith

lemma Setup.core_sum (s : Setup) (F : ℝ → ℝ → ℝ) :
    ∑ n ∈ core.image site, phi 0 (n.1 * Numerics.h) (n.2 * Numerics.h) *
      F (phi 0 (n.1 * Numerics.h) (n.2 * Numerics.h)) (res (n.1 * Numerics.h) (n.2 * Numerics.h)) =
    ∑ i ∈ range N, ∑ j ∈ range N, val 0 i j * F (val 0 i j) (defect 0 i j + defect 1 j i) := by
  rw [sum_image fun p _ q _ h => by simpa [site, Prod.ext_iff] using h, core, sum_filter, sum_product]
  --> ⊢ (∑ x ∈ range N, ∑ y ∈ range N, if inside (x, y).1 (x, y).2 = 1 then phi 0 (↑(site (x, y)).1 * Numerics.h) (↑(site (x, y)).2 * Numerics.h) * F (phi 0 (↑(site (x, y)).1 * Numerics.h) (↑(site (x, y)).2 * Numerics.h)) (res (↑(site (x, y)).1 * Numerics.h) (↑(site (x, y)).2 * Numerics.h)) else 0) = …
  refine sum_congr rfl fun i _ => sum_congr rfl fun j _ => ?_
  --> i : ℕ;  x✝¹ : i ∈ range N;  j : ℕ;  x✝ : j ∈ range N
  --> ⊢ (if inside (i, j).1 (i, j).2 = 1 then phi 0 (↑(site (i, j)).1 * Numerics.h) (↑(site (i, j)).2 * Numerics.h) * F (phi 0 (↑(site (i, j)).1 * Numerics.h) (↑(site (i, j)).2 * Numerics.h)) (res (↑(site (i, j)).1 * Numerics.h) (↑(site (i, j)).2 * Numerics.h)) else 0) = …
  have e : ∀ i : ℕ, ((i - (N / 2 : ℕ) : ℤ) : ℝ) * Numerics.h = xs i := fun i => by
    --> x✝¹ : i✝ ∈ range N  ⊢ ↑(↑i - ↑(N / 2)) * Numerics.h = xs i
    simp only [xs, Int.cast_sub, Int.cast_natCast]
  simp only [site, e]
  --> ⊢ (if inside i j = 1 then phi 0 (xs i) (xs j) * F (phi 0 (xs i) (xs j)) (res (xs i) (xs j)) else 0) = …
  split_ifs with h
  --> h : inside i j = 1
  --> ⊢ phi 0 (xs i) (xs j) * F (phi 0 (xs i) (xs j)) (res (xs i) (xs j)) = Numerics.val 0 i j * F (Numerics.val 0 i j) (defect 0 i j + defect 1 j i)
  · rw [(s.inner h).1, (s.inner h).2]
  --> h : ¬inside i j = 1  ⊢ 0 = Numerics.val 0 i j * F (Numerics.val 0 i j) (defect 0 i j + defect 1 j i)
  · simp [Numerics.val, h]

open Numerics (error aliasing norm2) in
lemma Setup.integrals (s : Setup) : norm2 - error ≤ (∫ p : P, phi 0 p.1 p.2 * phi 0 p.1 p.2) ∧
    |∫ p : P, phi 0 p.1 p.2 * res p.1 p.2| ≤ error ∧ ∫ p : P, res p.1 p.2 * res p.1 p.2 ≤ error := by
  obtain ⟨s0, (q0 : _ ≤ aliasing)⟩ := s.nice.1.rule s.nice.1 s.h0 s.dec
  --> s0 : Summable fun n => phi 0 (↑n.1 * Numerics.h) (↑n.2 * Numerics.h) * phi 0 (↑n.1 * Numerics.h) (↑n.2 * Numerics.h)
  --> q0 : |Numerics.h ^ 2 * ∑' (n : ℤ × ℤ), phi 0 (↑n.1 * Numerics.h) (↑n.2 * Numerics.h) * phi 0 (↑n.1 * Numerics.h) (↑n.2 * Numerics.h) - ∫ (p : P), phi 0 p.1 p.2 * phi 0 p.1 p.2| ≤ aliasing
  obtain ⟨s1, (q1 : _ ≤ aliasing)⟩ := s.nice.1.rule s.nice.2 s.h0 s.dec
  --> s1 : Summable fun n => phi 0 (↑n.1 * Numerics.h) (↑n.2 * Numerics.h) * res (↑n.1 * Numerics.h) (↑n.2 * Numerics.h)
  --> q1 : |Numerics.h ^ 2 * ∑' (n : ℤ × ℤ), phi 0 (↑n.1 * Numerics.h) (↑n.2 * Numerics.h) * res (↑n.1 * Numerics.h) (↑n.2 * Numerics.h) - ∫ (p : P), phi 0 p.1 p.2 * res p.1 p.2| ≤ aliasing
  obtain ⟨-, (q2 : _ ≤ aliasing)⟩ := s.nice.2.rule s.nice.2 s.h0 s.dec
  --> q2 : |Numerics.h ^ 2 * ∑' (n : ℤ × ℤ), res (↑n.1 * Numerics.h) (↑n.2 * Numerics.h) * res (↑n.1 * Numerics.h) (↑n.2 * Numerics.h) - ∫ (p : P), res p.1 p.2 * res p.1 p.2| ≤ aliasing
  have b2 := (ga_sum2 s.h0 s.dec (sq_nonneg _) fun n => wt_mul (s.lattice n).1 (s.lattice n).1).2
  --> b2 : |Numerics.h ^ 2 * ∑' (n : ℤ × ℤ), res (↑n.1 * Numerics.h) (↑n.2 * Numerics.h) * res (↑n.1 * Numerics.h) (↑n.2 * Numerics.h)| ≤ 49 * Numerics.lattice ^ 2
  have b0 := mul_le_mul_of_nonneg_left (s0.sum_le_tsum (core.image site) fun _ _ => mul_self_nonneg _) (sq_nonneg Numerics.h)
  --> b0 : Numerics.h ^ 2 * ∑ i ∈ image site core, phi 0 (↑i.1 * Numerics.h) (↑i.2 * Numerics.h) * phi 0 (↑i.1 * Numerics.h) (↑i.2 * Numerics.h) ≤ Numerics.h ^ 2 * ∑' (i : ℤ × ℤ), phi 0 (↑i.1 * Numerics.h) (↑i.2 * Numerics.h) * phi 0 (↑i.1 * Numerics.h) (↑i.2 * Numerics.h)
  rw [s.core_sum fun a _ => a] at b0
  --> b0 : Numerics.h ^ 2 * ∑ i ∈ range N, ∑ j ∈ range N, Numerics.val 0 i j * Numerics.val 0 i j ≤ …
  have n0 : norm2 = Numerics.h ^ 2 * ∑ i ∈ range N, ∑ j ∈ range N, val 0 i j * val 0 i j := by simp only [norm2, sq]
  have b1 := (ga_sum2 s.h0 s.dec (sq_nonneg Numerics.lattice) (f := Set.indicator (↑(core.image site))ᶜ fun n =>
      phi 0 (n.1 * Numerics.h) (n.2 * Numerics.h) * res (n.1 * Numerics.h) (n.2 * Numerics.h)) fun n => by
    --> n : ℤ × ℤ
    --> ⊢ ‖(↑(image site core))ᶜ.indicator (fun n => phi 0 (↑n.1 * Numerics.h) (↑n.2 * Numerics.h) * res (↑n.1 * Numerics.h) (↑n.2 * Numerics.h)) n‖ ≤ Numerics.lattice ^ 2 * (ga (↑n.1 * Numerics.h) * ga (↑n.2 * Numerics.h))
    by_cases hn : n ∈ core.image site
    --> hn : n ∈ image site core
    · rw [Set.indicator_of_notMem (not_not.2 hn), norm_zero]; unfold ga; /-> ⊢ 0 ≤ Numerics.lattice ^ 2 * (rexp (-(1 / 10) * (↑n.1 * Numerics.h) ^ 2) * rexp (-(1 / 10) * (↑n.2 * Numerics.h) ^ 2)) -/ positivity
    --> hn : n ∉ image site core
    · rw [Set.indicator_of_mem hn]; exact wt_mul ((s.lattice n).2 hn) (s.lattice n).1).2
  --> b1 : |Numerics.h ^ 2 * ∑' (n : ℤ × ℤ), (↑(image site core))ᶜ.indicator (fun n => phi 0 (↑n.1 * Numerics.h) (↑n.2 * Numerics.h) * res (↑n.1 * Numerics.h) (↑n.2 * Numerics.h)) n| ≤ 49 * Numerics.lattice ^ 2
  have t : ∑ i ∈ range N, ∑ j ∈ range N, val 0 i j * (defect 0 i j + defect 1 j i) = total := by
    simp only [total, mul_add, sum_add_distrib]
    --> ⊢ ∑ x ∈ range N, ∑ x_1 ∈ range N, Numerics.val 0 x x_1 * defect 0 x x_1 + ∑ x ∈ range N, ∑ x_1 ∈ range N, Numerics.val 0 x x_1 * defect 1 x_1 x = ∑ x ∈ range N, line 0 x + ∑ x ∈ range N, line 1 x
    rw [sum_comm]
    --> ⊢ ∑ y ∈ range N, ∑ x ∈ range N, Numerics.val 0 x y * defect 0 x y + … = …
    congr 1 <;> refine sum_congr rfl fun j hj => ?_
    --> j : ℕ;  hj : j ∈ range N  ⊢ ∑ x ∈ range N, Numerics.val 0 x j * defect 0 x j = line 0 j
    · rw [(s.good j (mem_range.1 hj)).1.value]
    --> j : ℕ;  hj : j ∈ range N  ⊢ ∑ x ∈ range N, Numerics.val 0 j x * defect 1 x j = line 1 j
    · simp only [(s.good j (mem_range.1 hj)).2.value, val_symm]
  rw [← s1.sum_add_tsum_compl (s := core.image site), s.core_sum fun _ r => r, t,
    _root_.tsum_subtype _ fun n : ℤ × ℤ => phi 0 (n.1 * Numerics.h) (n.2 * Numerics.h) * res (n.1 * Numerics.h) (n.2 * Numerics.h)] at q1
  --> q1 : |Numerics.h ^ 2 * (total + ∑' (x : ℤ × ℤ), (↑(image site core))ᶜ.indicator (fun n => …) x) - …| ≤ aliasing
  have u : |Numerics.h ^ 2 * total| ≤ Numerics.h ^ 2 * |total| := by simp
  rw [abs_le] at q0 q1 q2 b1 b2 u ⊢
  --> q0 : -aliasing ≤ … ∧ Numerics.h ^ 2 * ∑' (n : ℤ × ℤ), phi 0 (↑n.1 * Numerics.h) (↑n.2 * Numerics.h) * phi 0 (↑n.1 * Numerics.h) (↑n.2 * Numerics.h) - ∫ (p : P), phi 0 p.1 p.2 * phi 0 p.1 p.2 ≤ aliasing
  --> q1 : -aliasing ≤ … ∧ Numerics.h ^ 2 * (total + ∑' (x : ℤ × ℤ), (↑(image site core))ᶜ.indicator (fun n => phi 0 (↑n.1 * Numerics.h) (↑n.2 * Numerics.h) * res (↑n.1 * Numerics.h) (↑n.2 * Numerics.h)) x) - ∫ (p : P), phi 0 p.1 p.2 * res p.1 p.2 ≤ aliasing
  --> q2 : -aliasing ≤ … ∧ Numerics.h ^ 2 * ∑' (n : ℤ × ℤ), res (↑n.1 * Numerics.h) (↑n.2 * Numerics.h) * res (↑n.1 * Numerics.h) (↑n.2 * Numerics.h) - ∫ (p : P), res p.1 p.2 * res p.1 p.2 ≤ aliasing
  --> b2 : -(49 * Numerics.lattice ^ 2) ≤ … ∧ Numerics.h ^ 2 * ∑' (n : ℤ × ℤ), res (↑n.1 * Numerics.h) (↑n.2 * Numerics.h) * res (↑n.1 * Numerics.h) (↑n.2 * Numerics.h) ≤ 49 * Numerics.lattice ^ 2
  --> b1 : -(49 * Numerics.lattice ^ 2) ≤ … ∧ Numerics.h ^ 2 * ∑' (n : ℤ × ℤ), (↑(image site core))ᶜ.indicator (fun n => phi 0 (↑n.1 * Numerics.h) (↑n.2 * Numerics.h) * res (↑n.1 * Numerics.h) (↑n.2 * Numerics.h)) n ≤ 49 * Numerics.lattice ^ 2
  --> u : -(Numerics.h ^ 2 * |total|) ≤ Numerics.h ^ 2 * total ∧ Numerics.h ^ 2 * total ≤ Numerics.h ^ 2 * |total|
  --> ⊢ … ∧ (-error ≤ … ∧ ∫ (p : P), phi 0 p.1 p.2 * res p.1 p.2 ≤ error) ∧ …
  unfold error
  --> ⊢ norm2 - (49 * Numerics.lattice ^ 2 + aliasing + Numerics.h ^ 2 * |total|) ≤ … ∧ (-(49 * Numerics.lattice ^ 2 + aliasing + Numerics.h ^ 2 * |total|) ≤ … ∧ … ≤ 49 * Numerics.lattice ^ 2 + aliasing + Numerics.h ^ 2 * |total|) ∧ … ≤ 49 * Numerics.lattice ^ 2 + aliasing + Numerics.h ^ 2 * |total|
  refine ⟨?_, ⟨?_, ?_⟩, ?_⟩ <;> linarith [q0.2, q1.1, q1.2, q2.1, b1.1, b1.2, b2.2, u.1, u.2]

lemma all_good (h : ∀ d j, Good d j ∨ line d j = 2 * N + 2) (ht : total ≤ 1) : ∀ j < N, Good 0 j ∧ Good 1 j := by
  intro j hj
  --> j : ℕ;  hj : j < N
  have N0 := N.cast_nonneg (α := ℝ)
  --> N0 : 0 ≤ ↑N
  have l : ∀ d j, -1 ≤ line d j := fun d j => (h d j).elim (fun g => (abs_le.1 g.small).1) fun e => by linarith
  have := single_le_sum (f := fun j => line 0 j + line 1 j + 2) (fun j _ => by linarith [l 0 j, l 1 j]) (mem_range.2 hj)
  --> this : line 0 j + line 1 j + 2 ≤ ∑ x ∈ range N, (line 0 x + line 1 x + 2)
  rw [sum_add_distrib, ← total, sum_const, card_range, nsmul_eq_mul] at this
  --> this : line 0 j + line 1 j + 2 ≤ total + ↑N * 2
  exact ⟨(h 0 j).resolve_right fun e => by linarith [l 1 j], (h 1 j).resolve_right fun e => by linarith [l 0 j]⟩

open Numerics (error norm2 delta upper lower temp beta) in
theorem conclusion (m : Mesh) (n2 : Numerics.negative ≤ 2) (s : Setup)
    (h : 0 < norm2 - error - error / mu ^ 2 ∧ 0 < delta ∧ mu + delta * (1 + 1 / mu) < upper / temp ∧ upper / temp < beta ∧
      0 < mu - delta - lower / temp ∧ delta ≤ (mu - delta - lower / temp) * (beta - delta / (beta - upper / temp) - lower / temp)) :
    Claim lower ∧ ¬Claim upper := by
  obtain ⟨h1, h2, h3, h4, h5, h6⟩ := h
  --> h1 : 0 < norm2 - error - error / mu ^ 2;  h2 : 0 < delta
  --> h3 : mu + delta * (1 + 1 / mu) < upper / temp;  h4 : upper / temp < beta
  --> h5 : 0 < mu - delta - lower / temp
  --> h6 : delta ≤ (mu - delta - lower / temp) * (beta - delta / (beta - upper / temp) - lower / temp)
  obtain ⟨l, k, hl⟩ := m.two n2
  --> l k : ↥Hs →ₗ[ℝ] ℝ;  hl : ∀ (f : ↥Hs), l f = 0 → k f = 0 → beta * (NN f) f ≤ (EE f) f
  obtain ⟨g, g0, g1, g2⟩ := s.observable
  --> g : ↥Hs;  g0 : (NN g) g = ∫ (p : P), phi 0 p.1 p.2 * phi 0 p.1 p.2
  --> g1 : (EE g) g - mu * (NN g) g = ∫ (p : P), phi 0 p.1 p.2 * res p.1 p.2
  --> g2 : ∀ (f : ↥Hs), ((EE f) g - mu * (NN f) g) ^ 2 ≤ (∫ (p : P), res p.1 p.2 * res p.1 p.2) * (NN f) f
  obtain ⟨i0, i1, i2⟩ := s.integrals
  --> i0 : norm2 - error ≤ ∫ (p : P), phi 0 p.1 p.2 * phi 0 p.1 p.2
  --> i1 : |∫ (p : P), phi 0 p.1 p.2 * res p.1 p.2| ≤ error
  --> i2 : ∫ (p : P), res p.1 p.2 * res p.1 p.2 ≤ error
  obtain ⟨lo, f, f0, hi⟩ := forms.temple (ε := error) (S := norm2 - error) m.b0 l k hl g
    (fun f => (g2 f).trans (mul_le_mul_of_nonneg_right i2 (forms.Npos f))) (g1 ▸ i1 : |EE g g - mu * NN g g| ≤ _)
    (i0.trans g0.ge) s.m0 h1 (δ := delta) rfl h2 h3 h4 h5 h6
  --> lo : ∀ (f : ↥Hs), (forms.N forms.one) f = 0 → lower / temp * (forms.N f) f ≤ (forms.E f) f;  f : ↥Hs
  --> f0 : (forms.N forms.one) f = 0;  hi : (forms.E f) f < upper / temp * (forms.N f) f
  exact ⟨(claim_iff _).2 lo, fun c => not_le.2 hi ((claim_iff _).1 c f f0)⟩

end Gap
end

open Numerics (M N line) in
lemma Gap.line_spec (hM : M = 4096) (h0 : 0 < Numerics.h) (NM : N ≤ M) (d j : ℕ) : Gap.Good d j ∨ line d j = 2 * N + 2 := by
  refine (?_ : Verdict d j (line d j)) rfl
  --> ⊢ Verdict d j (line d j)
  delta line
  peel_let; intro v ev; peel_let; intro G eG; peel_let; intro s es; peel_let; intro fa0 efa0; peel_let; intro fat0 efat0; peel_let; intro fa1 efa1; peel_let; intro fat1 efat1; peel_let; intro fa2 efa2; peel_let; intro fat2 efat2; peel_let; intro fa3 efa3; peel_let; intro fat3 efat3; peel_let; intro fa4 efa4; peel_let; intro fat4 efat4; peel_let; intro fa5 efa5; peel_let; intro fat5 efat5; peel_let; intro fa6 efa6; peel_let; intro fat6 efat6; peel_let; intro fa7 efa7; peel_let; intro fat7 efat7; peel_let; intro fa8 efa8; peel_let; intro fat8 efat8; peel_let; intro fa9 efa9; peel_let; intro fat9 efat9; peel_let; intro fa10 efa10; peel_let; intro fat10 efat10; peel_let; intro fa11 efa11; peel_let; intro fat11 efat11; peel_let; intro fa12 efa12; peel_let; intro H0 eH0; peel_let; intro H1 eH1; peel_let; intro H2 eH2; peel_let; intro fb0 efb0; peel_let; intro fbt0 efbt0; peel_let; intro fb1 efb1; peel_let; intro fbt1 efbt1; peel_let; intro fb2 efb2; peel_let; intro fbt2 efbt2; peel_let; intro fb3 efb3; peel_let; intro fbt3 efbt3; peel_let; intro fb4 efb4; peel_let; intro fbt4 efbt4; peel_let; intro fb5 efb5; peel_let; intro fbt5 efbt5; peel_let; intro fb6 efb6; peel_let; intro fbt6 efbt6; peel_let; intro fb7 efb7; peel_let; intro fbt7 efbt7; peel_let; intro fb8 efb8; peel_let; intro fbt8 efbt8; peel_let; intro fb9 efb9; peel_let; intro fbt9 efbt9; peel_let; intro fb10 efb10; peel_let; intro fbt10 efbt10; peel_let; intro fb11 efb11; peel_let; intro fbt11 efbt11; peel_let; intro fb12 efb12; peel_let; intro fc0 efc0; peel_let; intro fct0 efct0; peel_let; intro fc1 efc1; peel_let; intro fct1 efct1; peel_let; intro fc2 efc2; peel_let; intro fct2 efct2; peel_let; intro fc3 efc3; peel_let; intro fct3 efct3; peel_let; intro fc4 efc4; peel_let; intro fct4 efct4; peel_let; intro fc5 efc5; peel_let; intro fct5 efct5; peel_let; intro fc6 efc6; peel_let; intro fct6 efct6; peel_let; intro fc7 efc7; peel_let; intro fct7 efct7; peel_let; intro fc8 efc8; peel_let; intro fct8 efct8; peel_let; intro fc9 efc9; peel_let; intro fct9 efct9; peel_let; intro fc10 efc10; peel_let; intro fct10 efct10; peel_let; intro fc11 efc11; peel_let; intro fct11 efct11; peel_let; intro fc12 efc12; peel_let; intro err eerr; peel_let; intro t et
  --> v : ℕ → ℝ;  ev : v = fun i => Numerics.val d i j;  G : ℕ → ℝ
  --> eG : G = fun i => if Numerics.inside i j = 1 then Numerics.win (Numerics.xs i) (Numerics.xs j) else 1
  --> s : ℕ → ℝ;  es : s = fun i => v i / G i;  fa0 : ℕ → ℕ → ℝ;  efa0 : fa0 = fun r k => s r
  --> fat0 : ℕ → ℕ → ℝ
  --> efat0 : fat0 = fun r k => if k = 0 then fa0 (r + 2048) 0 else Numerics.cs (k * 2048) * fa0 (r + 2048) k + Numerics.sn (k * 2048) * fa0 (r + 2048) (1 - k)
  --> fa1 : ℕ → ℕ → ℝ
  --> efa1 : fa1 = fun r k => if k < 1 then fa0 r k + fat0 r k else fa0 r (k - 1) - fat0 r (k - 1)
  --> fat1 : ℕ → ℕ → ℝ
  --> efat1 : fat1 = fun r k => if k = 0 then fa1 (r + 1024) 0 else Numerics.cs (k * 1024) * fa1 (r + 1024) k + Numerics.sn (k * 1024) * fa1 (r + 1024) (2 - k)
  --> fa2 : ℕ → ℕ → ℝ
  --> efa2 : fa2 = fun r k => if k < 2 then fa1 r k + fat1 r k else fa1 r (k - 2) - fat1 r (k - 2)
  --> fat2 : ℕ → ℕ → ℝ
  --> efat2 : fat2 = fun r k => if k = 0 then fa2 (r + 512) 0 else Numerics.cs (k * 512) * fa2 (r + 512) k + Numerics.sn (k * 512) * fa2 (r + 512) (4 - k)
  --> fa3 : ℕ → ℕ → ℝ
  --> efa3 : fa3 = fun r k => if k < 4 then fa2 r k + fat2 r k else fa2 r (k - 4) - fat2 r (k - 4)
  --> fat3 : ℕ → ℕ → ℝ
  --> efat3 : fat3 = fun r k => if k = 0 then fa3 (r + 256) 0 else Numerics.cs (k * 256) * fa3 (r + 256) k + Numerics.sn (k * 256) * fa3 (r + 256) (8 - k)
  --> fa4 : ℕ → ℕ → ℝ
  --> efa4 : fa4 = fun r k => if k < 8 then fa3 r k + fat3 r k else fa3 r (k - 8) - fat3 r (k - 8)
  --> fat4 : ℕ → ℕ → ℝ
  --> efat4 : fat4 = fun r k => if k = 0 then fa4 (r + 128) 0 else Numerics.cs (k * 128) * fa4 (r + 128) k + Numerics.sn (k * 128) * fa4 (r + 128) (16 - k)
  --> fa5 : ℕ → ℕ → ℝ
  --> efa5 : fa5 = fun r k => if k < 16 then fa4 r k + fat4 r k else fa4 r (k - 16) - fat4 r (k - 16)
  --> fat5 : ℕ → ℕ → ℝ
  --> efat5 : fat5 = fun r k => if k = 0 then fa5 (r + 64) 0 else Numerics.cs (k * 64) * fa5 (r + 64) k + Numerics.sn (k * 64) * fa5 (r + 64) (32 - k)
  --> fa6 : ℕ → ℕ → ℝ
  --> efa6 : fa6 = fun r k => if k < 32 then fa5 r k + fat5 r k else fa5 r (k - 32) - fat5 r (k - 32)
  --> fat6 : ℕ → ℕ → ℝ
  --> efat6 : fat6 = fun r k => if k = 0 then fa6 (r + 32) 0 else Numerics.cs (k * 32) * fa6 (r + 32) k + Numerics.sn (k * 32) * fa6 (r + 32) (64 - k)
  --> fa7 : ℕ → ℕ → ℝ
  --> efa7 : fa7 = fun r k => if k < 64 then fa6 r k + fat6 r k else fa6 r (k - 64) - fat6 r (k - 64)
  --> fat7 : ℕ → ℕ → ℝ
  --> efat7 : fat7 = fun r k => if k = 0 then fa7 (r + 16) 0 else Numerics.cs (k * 16) * fa7 (r + 16) k + Numerics.sn (k * 16) * fa7 (r + 16) (128 - k)
  --> fa8 : ℕ → ℕ → ℝ
  --> efa8 : fa8 = fun r k => if k < 128 then fa7 r k + fat7 r k else fa7 r (k - 128) - fat7 r (k - 128)
  --> fat8 : ℕ → ℕ → ℝ
  --> efat8 : fat8 = fun r k => if k = 0 then fa8 (r + 8) 0 else Numerics.cs (k * 8) * fa8 (r + 8) k + Numerics.sn (k * 8) * fa8 (r + 8) (256 - k)
  --> fa9 : ℕ → ℕ → ℝ
  --> efa9 : fa9 = fun r k => if k < 256 then fa8 r k + fat8 r k else fa8 r (k - 256) - fat8 r (k - 256)
  --> fat9 : ℕ → ℕ → ℝ
  --> efat9 : fat9 = fun r k => if k = 0 then fa9 (r + 4) 0 else Numerics.cs (k * 4) * fa9 (r + 4) k + Numerics.sn (k * 4) * fa9 (r + 4) (512 - k)
  --> fa10 : ℕ → ℕ → ℝ
  --> efa10 : fa10 = fun r k => if k < 512 then fa9 r k + fat9 r k else fa9 r (k - 512) - fat9 r (k - 512)
  --> fat10 : ℕ → ℕ → ℝ
  --> efat10 : fat10 = fun r k => if k = 0 then fa10 (r + 2) 0 else Numerics.cs (k * 2) * fa10 (r + 2) k + Numerics.sn (k * 2) * fa10 (r + 2) (1024 - k)
  --> fa11 : ℕ → ℕ → ℝ
  --> efa11 : fa11 = fun r k => if k < 1024 then fa10 r k + fat10 r k else fa10 r (k - 1024) - fat10 r (k - 1024)
  --> fat11 : ℕ → ℕ → ℝ
  --> efat11 : fat11 = fun r k => if k = 0 then fa11 (r + 1) 0 else Numerics.cs (k * 1) * fa11 (r + 1) k + Numerics.sn (k * 1) * fa11 (r + 1) (2048 - k)
  --> fa12 : ℕ → ℕ → ℝ
  --> efa12 : fa12 = fun r k => if k < 2048 then fa11 r k + fat11 r k else fa11 r (k - 2048) - fat11 r (k - 2048)
  --> H0 : ℕ → ℝ;  eH0 : H0 = fun k => fa12 0 k / ↑M;  H1 : ℕ → ℝ;  eH1 : H1 = fun k => Numerics.om k * H0 k
  --> H2 : ℕ → ℝ;  eH2 : H2 = fun k => Numerics.om k * H1 k;  fb0 : ℕ → ℕ → ℝ;  efb0 : fb0 = fun r k => H1 r
  --> fbt0 : ℕ → ℕ → ℝ
  --> efbt0 : fbt0 = fun r k => if k = 0 then fb0 (r + 2048) 0 else Numerics.cs (k * 2048) * fb0 (r + 2048) k + Numerics.sn (k * 2048) * fb0 (r + 2048) (1 - k)
  --> fb1 : ℕ → ℕ → ℝ
  --> efb1 : fb1 = fun r k => if k < 1 then fb0 r k + fbt0 r k else fb0 r (k - 1) - fbt0 r (k - 1)
  --> fbt1 : ℕ → ℕ → ℝ
  --> efbt1 : fbt1 = fun r k => if k = 0 then fb1 (r + 1024) 0 else Numerics.cs (k * 1024) * fb1 (r + 1024) k + Numerics.sn (k * 1024) * fb1 (r + 1024) (2 - k)
  --> fb2 : ℕ → ℕ → ℝ
  --> efb2 : fb2 = fun r k => if k < 2 then fb1 r k + fbt1 r k else fb1 r (k - 2) - fbt1 r (k - 2)
  --> fbt2 : ℕ → ℕ → ℝ
  --> efbt2 : fbt2 = fun r k => if k = 0 then fb2 (r + 512) 0 else Numerics.cs (k * 512) * fb2 (r + 512) k + Numerics.sn (k * 512) * fb2 (r + 512) (4 - k)
  --> fb3 : ℕ → ℕ → ℝ
  --> efb3 : fb3 = fun r k => if k < 4 then fb2 r k + fbt2 r k else fb2 r (k - 4) - fbt2 r (k - 4)
  --> fbt3 : ℕ → ℕ → ℝ
  --> efbt3 : fbt3 = fun r k => if k = 0 then fb3 (r + 256) 0 else Numerics.cs (k * 256) * fb3 (r + 256) k + Numerics.sn (k * 256) * fb3 (r + 256) (8 - k)
  --> fb4 : ℕ → ℕ → ℝ
  --> efb4 : fb4 = fun r k => if k < 8 then fb3 r k + fbt3 r k else fb3 r (k - 8) - fbt3 r (k - 8)
  --> fbt4 : ℕ → ℕ → ℝ
  --> efbt4 : fbt4 = fun r k => if k = 0 then fb4 (r + 128) 0 else Numerics.cs (k * 128) * fb4 (r + 128) k + Numerics.sn (k * 128) * fb4 (r + 128) (16 - k)
  --> fb5 : ℕ → ℕ → ℝ
  --> efb5 : fb5 = fun r k => if k < 16 then fb4 r k + fbt4 r k else fb4 r (k - 16) - fbt4 r (k - 16)
  --> fbt5 : ℕ → ℕ → ℝ
  --> efbt5 : fbt5 = fun r k => if k = 0 then fb5 (r + 64) 0 else Numerics.cs (k * 64) * fb5 (r + 64) k + Numerics.sn (k * 64) * fb5 (r + 64) (32 - k)
  --> fb6 : ℕ → ℕ → ℝ
  --> efb6 : fb6 = fun r k => if k < 32 then fb5 r k + fbt5 r k else fb5 r (k - 32) - fbt5 r (k - 32)
  --> fbt6 : ℕ → ℕ → ℝ
  --> efbt6 : fbt6 = fun r k => if k = 0 then fb6 (r + 32) 0 else Numerics.cs (k * 32) * fb6 (r + 32) k + Numerics.sn (k * 32) * fb6 (r + 32) (64 - k)
  --> fb7 : ℕ → ℕ → ℝ
  --> efb7 : fb7 = fun r k => if k < 64 then fb6 r k + fbt6 r k else fb6 r (k - 64) - fbt6 r (k - 64)
  --> fbt7 : ℕ → ℕ → ℝ
  --> efbt7 : fbt7 = fun r k => if k = 0 then fb7 (r + 16) 0 else Numerics.cs (k * 16) * fb7 (r + 16) k + Numerics.sn (k * 16) * fb7 (r + 16) (128 - k)
  --> fb8 : ℕ → ℕ → ℝ
  --> efb8 : fb8 = fun r k => if k < 128 then fb7 r k + fbt7 r k else fb7 r (k - 128) - fbt7 r (k - 128)
  --> fbt8 : ℕ → ℕ → ℝ
  --> efbt8 : fbt8 = fun r k => if k = 0 then fb8 (r + 8) 0 else Numerics.cs (k * 8) * fb8 (r + 8) k + Numerics.sn (k * 8) * fb8 (r + 8) (256 - k)
  --> fb9 : ℕ → ℕ → ℝ
  --> efb9 : fb9 = fun r k => if k < 256 then fb8 r k + fbt8 r k else fb8 r (k - 256) - fbt8 r (k - 256)
  --> fbt9 : ℕ → ℕ → ℝ
  --> efbt9 : fbt9 = fun r k => if k = 0 then fb9 (r + 4) 0 else Numerics.cs (k * 4) * fb9 (r + 4) k + Numerics.sn (k * 4) * fb9 (r + 4) (512 - k)
  --> fb10 : ℕ → ℕ → ℝ
  --> efb10 : fb10 = fun r k => if k < 512 then fb9 r k + fbt9 r k else fb9 r (k - 512) - fbt9 r (k - 512)
  --> fbt10 : ℕ → ℕ → ℝ
  --> efbt10 : fbt10 = fun r k => if k = 0 then fb10 (r + 2) 0 else Numerics.cs (k * 2) * fb10 (r + 2) k + Numerics.sn (k * 2) * fb10 (r + 2) (1024 - k)
  --> fb11 : ℕ → ℕ → ℝ
  --> efb11 : fb11 = fun r k => if k < 1024 then fb10 r k + fbt10 r k else fb10 r (k - 1024) - fbt10 r (k - 1024)
  --> fbt11 : ℕ → ℕ → ℝ
  --> efbt11 : fbt11 = fun r k => if k = 0 then fb11 (r + 1) 0 else Numerics.cs (k * 1) * fb11 (r + 1) k + Numerics.sn (k * 1) * fb11 (r + 1) (2048 - k)
  --> fb12 : ℕ → ℕ → ℝ
  --> efb12 : fb12 = fun r k => if k < 2048 then fb11 r k + fbt11 r k else fb11 r (k - 2048) - fbt11 r (k - 2048)
  --> fc0 : ℕ → ℕ → ℝ;  efc0 : fc0 = fun r k => H2 r;  fct0 : ℕ → ℕ → ℝ
  --> efct0 : fct0 = fun r k => if k = 0 then fc0 (r + 2048) 0 else Numerics.cs (k * 2048) * fc0 (r + 2048) k + Numerics.sn (k * 2048) * fc0 (r + 2048) (1 - k)
  --> fc1 : ℕ → ℕ → ℝ
  --> efc1 : fc1 = fun r k => if k < 1 then fc0 r k + fct0 r k else fc0 r (k - 1) - fct0 r (k - 1)
  --> fct1 : ℕ → ℕ → ℝ
  --> efct1 : fct1 = fun r k => if k = 0 then fc1 (r + 1024) 0 else Numerics.cs (k * 1024) * fc1 (r + 1024) k + Numerics.sn (k * 1024) * fc1 (r + 1024) (2 - k)
  --> fc2 : ℕ → ℕ → ℝ
  --> efc2 : fc2 = fun r k => if k < 2 then fc1 r k + fct1 r k else fc1 r (k - 2) - fct1 r (k - 2)
  --> fct2 : ℕ → ℕ → ℝ
  --> efct2 : fct2 = fun r k => if k = 0 then fc2 (r + 512) 0 else Numerics.cs (k * 512) * fc2 (r + 512) k + Numerics.sn (k * 512) * fc2 (r + 512) (4 - k)
  --> fc3 : ℕ → ℕ → ℝ
  --> efc3 : fc3 = fun r k => if k < 4 then fc2 r k + fct2 r k else fc2 r (k - 4) - fct2 r (k - 4)
  --> fct3 : ℕ → ℕ → ℝ
  --> efct3 : fct3 = fun r k => if k = 0 then fc3 (r + 256) 0 else Numerics.cs (k * 256) * fc3 (r + 256) k + Numerics.sn (k * 256) * fc3 (r + 256) (8 - k)
  --> fc4 : ℕ → ℕ → ℝ
  --> efc4 : fc4 = fun r k => if k < 8 then fc3 r k + fct3 r k else fc3 r (k - 8) - fct3 r (k - 8)
  --> fct4 : ℕ → ℕ → ℝ
  --> efct4 : fct4 = fun r k => if k = 0 then fc4 (r + 128) 0 else Numerics.cs (k * 128) * fc4 (r + 128) k + Numerics.sn (k * 128) * fc4 (r + 128) (16 - k)
  --> fc5 : ℕ → ℕ → ℝ
  --> efc5 : fc5 = fun r k => if k < 16 then fc4 r k + fct4 r k else fc4 r (k - 16) - fct4 r (k - 16)
  --> fct5 : ℕ → ℕ → ℝ
  --> efct5 : fct5 = fun r k => if k = 0 then fc5 (r + 64) 0 else Numerics.cs (k * 64) * fc5 (r + 64) k + Numerics.sn (k * 64) * fc5 (r + 64) (32 - k)
  --> fc6 : ℕ → ℕ → ℝ
  --> efc6 : fc6 = fun r k => if k < 32 then fc5 r k + fct5 r k else fc5 r (k - 32) - fct5 r (k - 32)
  --> fct6 : ℕ → ℕ → ℝ
  --> efct6 : fct6 = fun r k => if k = 0 then fc6 (r + 32) 0 else Numerics.cs (k * 32) * fc6 (r + 32) k + Numerics.sn (k * 32) * fc6 (r + 32) (64 - k)
  --> fc7 : ℕ → ℕ → ℝ
  --> efc7 : fc7 = fun r k => if k < 64 then fc6 r k + fct6 r k else fc6 r (k - 64) - fct6 r (k - 64)
  --> fct7 : ℕ → ℕ → ℝ
  --> efct7 : fct7 = fun r k => if k = 0 then fc7 (r + 16) 0 else Numerics.cs (k * 16) * fc7 (r + 16) k + Numerics.sn (k * 16) * fc7 (r + 16) (128 - k)
  --> fc8 : ℕ → ℕ → ℝ
  --> efc8 : fc8 = fun r k => if k < 128 then fc7 r k + fct7 r k else fc7 r (k - 128) - fct7 r (k - 128)
  --> fct8 : ℕ → ℕ → ℝ
  --> efct8 : fct8 = fun r k => if k = 0 then fc8 (r + 8) 0 else Numerics.cs (k * 8) * fc8 (r + 8) k + Numerics.sn (k * 8) * fc8 (r + 8) (256 - k)
  --> fc9 : ℕ → ℕ → ℝ
  --> efc9 : fc9 = fun r k => if k < 256 then fc8 r k + fct8 r k else fc8 r (k - 256) - fct8 r (k - 256)
  --> fct9 : ℕ → ℕ → ℝ
  --> efct9 : fct9 = fun r k => if k = 0 then fc9 (r + 4) 0 else Numerics.cs (k * 4) * fc9 (r + 4) k + Numerics.sn (k * 4) * fc9 (r + 4) (512 - k)
  --> fc10 : ℕ → ℕ → ℝ
  --> efc10 : fc10 = fun r k => if k < 512 then fc9 r k + fct9 r k else fc9 r (k - 512) - fct9 r (k - 512)
  --> fct10 : ℕ → ℕ → ℝ
  --> efct10 : fct10 = fun r k => if k = 0 then fc10 (r + 2) 0 else Numerics.cs (k * 2) * fc10 (r + 2) k + Numerics.sn (k * 2) * fc10 (r + 2) (1024 - k)
  --> fc11 : ℕ → ℕ → ℝ
  --> efc11 : fc11 = fun r k => if k < 1024 then fc10 r k + fct10 r k else fc10 r (k - 1024) - fct10 r (k - 1024)
  --> fct11 : ℕ → ℕ → ℝ
  --> efct11 : fct11 = fun r k => if k = 0 then fc11 (r + 1) 0 else Numerics.cs (k * 1) * fc11 (r + 1) k + Numerics.sn (k * 1) * fc11 (r + 1) (2048 - k)
  --> fc12 : ℕ → ℕ → ℝ
  --> efc12 : fc12 = fun r k => if k < 2048 then fc11 r k + fct11 r k else fc11 r (k - 2048) - fct11 r (k - 2048)
  --> err : ℕ → ℝ
  --> eerr : err = fun i => have g := if Numerics.inside i j = 1 then Numerics.g1 (Numerics.xs i) (Numerics.xs j) else 0; if Numerics.inside i j = 1 then Numerics.target d i j (v i) - G i * (2 * g * fb12 0 ((M - i) % M) - fc12 0 i + (Numerics.g2 (Numerics.xs i) (Numerics.xs j) + g * g) * s i) else |fc12 0 i| + 2 * Numerics.gmax * |fb12 0 ((M - i) % M)|
  --> t : ℝ;  et : t = ∑ i ∈ Finset.range N, v i * err i
  --> ⊢ Verdict d j (if |t| ≤ 1 ∧ (∀ i < M, |err i| ≤ Numerics.tol) ∧ ∑ k ∈ Finset.range M, |H0 k| * Numerics.grow k ≤ Numerics.strips d j ∧ ∑ k ∈ Finset.range M, |H0 k| ≤ Numerics.plains d j then t else 2 * ↑N + 2)
  refine fun hl => ?_
  --> hl : line d j = if |t| ≤ 1 ∧ (∀ i < M, |err i| ≤ Numerics.tol) ∧ ∑ k ∈ Finset.range M, |H0 k| * Numerics.grow k ≤ Numerics.strips d j ∧ ∑ k ∈ Finset.range M, |H0 k| ≤ Numerics.plains d j then t else 2 * ↑N + 2
  --> ⊢ Good d j ∨ line d j = 2 * ↑N + 2
  have pfa0 := stage_start (f := s) (T := fa0) (congrFun₂ efa0) 4096
  --> pfa0 : Stage s 4096 1 fa0
  have pfa1 := pfa0.next 2048 2 fat0 fa1 ⟨rfl, rfl, hM⟩ (congrFun₂ efat0) (congrFun₂ efa1)
  --> pfa1 : Stage s 2048 2 fa1
  have pfa2 := pfa1.next 1024 4 fat1 fa2 ⟨rfl, rfl, hM⟩ (congrFun₂ efat1) (congrFun₂ efa2)
  --> pfa2 : Stage s 1024 4 fa2
  have pfa3 := pfa2.next 512 8 fat2 fa3 ⟨rfl, rfl, hM⟩ (congrFun₂ efat2) (congrFun₂ efa3)
  --> pfa3 : Stage s 512 8 fa3
  have pfa4 := pfa3.next 256 16 fat3 fa4 ⟨rfl, rfl, hM⟩ (congrFun₂ efat3) (congrFun₂ efa4)
  --> pfa4 : Stage s 256 16 fa4
  have pfa5 := pfa4.next 128 32 fat4 fa5 ⟨rfl, rfl, hM⟩ (congrFun₂ efat4) (congrFun₂ efa5)
  --> pfa5 : Stage s 128 32 fa5
  have pfa6 := pfa5.next 64 64 fat5 fa6 ⟨rfl, rfl, hM⟩ (congrFun₂ efat5) (congrFun₂ efa6)
  --> pfa6 : Stage s 64 64 fa6
  have pfa7 := pfa6.next 32 128 fat6 fa7 ⟨rfl, rfl, hM⟩ (congrFun₂ efat6) (congrFun₂ efa7)
  --> pfa7 : Stage s 32 128 fa7
  have pfa8 := pfa7.next 16 256 fat7 fa8 ⟨rfl, rfl, hM⟩ (congrFun₂ efat7) (congrFun₂ efa8)
  --> pfa8 : Stage s 16 256 fa8
  have pfa9 := pfa8.next 8 512 fat8 fa9 ⟨rfl, rfl, hM⟩ (congrFun₂ efat8) (congrFun₂ efa9)
  --> pfa9 : Stage s 8 512 fa9
  have pfa10 := pfa9.next 4 1024 fat9 fa10 ⟨rfl, rfl, hM⟩ (congrFun₂ efat9) (congrFun₂ efa10)
  --> pfa10 : Stage s 4 1024 fa10
  have pfa11 := pfa10.next 2 2048 fat10 fa11 ⟨rfl, rfl, hM⟩ (congrFun₂ efat10) (congrFun₂ efa11)
  --> pfa11 : Stage s 2 2048 fa11
  have pfa12 := pfa11.next 1 4096 fat11 fa12 ⟨rfl, rfl, hM⟩ (congrFun₂ efat11) (congrFun₂ efa12)
  --> pfa12 : Stage s 1 4096 fa12
  have pfb0 := stage_start (f := H1) (T := fb0) (congrFun₂ efb0) 4096
  --> pfb0 : Stage H1 4096 1 fb0
  have pfb1 := pfb0.next 2048 2 fbt0 fb1 ⟨rfl, rfl, hM⟩ (congrFun₂ efbt0) (congrFun₂ efb1)
  --> pfb1 : Stage H1 2048 2 fb1
  have pfb2 := pfb1.next 1024 4 fbt1 fb2 ⟨rfl, rfl, hM⟩ (congrFun₂ efbt1) (congrFun₂ efb2)
  --> pfb2 : Stage H1 1024 4 fb2
  have pfb3 := pfb2.next 512 8 fbt2 fb3 ⟨rfl, rfl, hM⟩ (congrFun₂ efbt2) (congrFun₂ efb3)
  --> pfb3 : Stage H1 512 8 fb3
  have pfb4 := pfb3.next 256 16 fbt3 fb4 ⟨rfl, rfl, hM⟩ (congrFun₂ efbt3) (congrFun₂ efb4)
  --> pfb4 : Stage H1 256 16 fb4
  have pfb5 := pfb4.next 128 32 fbt4 fb5 ⟨rfl, rfl, hM⟩ (congrFun₂ efbt4) (congrFun₂ efb5)
  --> pfb5 : Stage H1 128 32 fb5
  have pfb6 := pfb5.next 64 64 fbt5 fb6 ⟨rfl, rfl, hM⟩ (congrFun₂ efbt5) (congrFun₂ efb6)
  --> pfb6 : Stage H1 64 64 fb6
  have pfb7 := pfb6.next 32 128 fbt6 fb7 ⟨rfl, rfl, hM⟩ (congrFun₂ efbt6) (congrFun₂ efb7)
  --> pfb7 : Stage H1 32 128 fb7
  have pfb8 := pfb7.next 16 256 fbt7 fb8 ⟨rfl, rfl, hM⟩ (congrFun₂ efbt7) (congrFun₂ efb8)
  --> pfb8 : Stage H1 16 256 fb8
  have pfb9 := pfb8.next 8 512 fbt8 fb9 ⟨rfl, rfl, hM⟩ (congrFun₂ efbt8) (congrFun₂ efb9)
  --> pfb9 : Stage H1 8 512 fb9
  have pfb10 := pfb9.next 4 1024 fbt9 fb10 ⟨rfl, rfl, hM⟩ (congrFun₂ efbt9) (congrFun₂ efb10)
  --> pfb10 : Stage H1 4 1024 fb10
  have pfb11 := pfb10.next 2 2048 fbt10 fb11 ⟨rfl, rfl, hM⟩ (congrFun₂ efbt10) (congrFun₂ efb11)
  --> pfb11 : Stage H1 2 2048 fb11
  have pfb12 := pfb11.next 1 4096 fbt11 fb12 ⟨rfl, rfl, hM⟩ (congrFun₂ efbt11) (congrFun₂ efb12)
  --> pfb12 : Stage H1 1 4096 fb12
  have pfc0 := stage_start (f := H2) (T := fc0) (congrFun₂ efc0) 4096
  --> pfc0 : Stage H2 4096 1 fc0
  have pfc1 := pfc0.next 2048 2 fct0 fc1 ⟨rfl, rfl, hM⟩ (congrFun₂ efct0) (congrFun₂ efc1)
  --> pfc1 : Stage H2 2048 2 fc1
  have pfc2 := pfc1.next 1024 4 fct1 fc2 ⟨rfl, rfl, hM⟩ (congrFun₂ efct1) (congrFun₂ efc2)
  --> pfc2 : Stage H2 1024 4 fc2
  have pfc3 := pfc2.next 512 8 fct2 fc3 ⟨rfl, rfl, hM⟩ (congrFun₂ efct2) (congrFun₂ efc3)
  --> pfc3 : Stage H2 512 8 fc3
  have pfc4 := pfc3.next 256 16 fct3 fc4 ⟨rfl, rfl, hM⟩ (congrFun₂ efct3) (congrFun₂ efc4)
  --> pfc4 : Stage H2 256 16 fc4
  have pfc5 := pfc4.next 128 32 fct4 fc5 ⟨rfl, rfl, hM⟩ (congrFun₂ efct4) (congrFun₂ efc5)
  --> pfc5 : Stage H2 128 32 fc5
  have pfc6 := pfc5.next 64 64 fct5 fc6 ⟨rfl, rfl, hM⟩ (congrFun₂ efct5) (congrFun₂ efc6)
  --> pfc6 : Stage H2 64 64 fc6
  have pfc7 := pfc6.next 32 128 fct6 fc7 ⟨rfl, rfl, hM⟩ (congrFun₂ efct6) (congrFun₂ efc7)
  --> pfc7 : Stage H2 32 128 fc7
  have pfc8 := pfc7.next 16 256 fct7 fc8 ⟨rfl, rfl, hM⟩ (congrFun₂ efct7) (congrFun₂ efc8)
  --> pfc8 : Stage H2 16 256 fc8
  have pfc9 := pfc8.next 8 512 fct8 fc9 ⟨rfl, rfl, hM⟩ (congrFun₂ efct8) (congrFun₂ efc9)
  --> pfc9 : Stage H2 8 512 fc9
  have pfc10 := pfc9.next 4 1024 fct9 fc10 ⟨rfl, rfl, hM⟩ (congrFun₂ efct9) (congrFun₂ efc10)
  --> pfc10 : Stage H2 4 1024 fc10
  have pfc11 := pfc10.next 2 2048 fct10 fc11 ⟨rfl, rfl, hM⟩ (congrFun₂ efct10) (congrFun₂ efc11)
  --> pfc11 : Stage H2 2 2048 fc11
  have pfc12 := pfc11.next 1 4096 fct11 fc12 ⟨rfl, rfl, hM⟩ (congrFun₂ efct11) (congrFun₂ efc12)
  --> pfc12 : Stage H2 1 4096 fc12
  exact line_logic h0 NM (v := v) (G := G) (H0 := H0) (err := err) (t := t) (pfa12.finish hM) (pfb12.finish hM) (pfc12.finish hM) hl
    (congrFun ev) (congrFun eG) (congrFun es) (congrFun eH0) (congrFun eH1) (congrFun eH2) (congrFun eerr) et

theorem main : Facts → Claim (0.1999391266427148831103584902547803572558022293922736287078337528370686872610650394003816016130002050556793056260319895805148009949636098568670967559860500141385138533426441367145871644841304025711720253081125125642085580001768939369116482163061923168996891543610897284653016901433246231970223948644242464214089649207401048128277334350979985228539347836112115380836871857179983749562025612363065549518172998856690253758363665193218893552473101507373199324) ∧ ¬Claim (0.1999391266427148831103584902547803572558022293922736287078337528370686872610650394003816016130002050556793056260319895805148009949636098568670967559860500141385138533426441367145871644841304025711720253081125125642085580001768939369116482163061923168996891543610897284653016901433246231970223948644242464214089649207401048128277334350979985228539347836112115380836871857179983749562025612363065549518172998856690253758363665193218893552473101507373203186) := by
  rintro ⟨⟨-, b0, t0, t1, R2, w5, far⟩, box, ⟨px, py, ps⟩, ⟨ny0, piv, n2⟩, ⟨hM, h0, NM, u0, m0, e0, s0, p0, total, dec⟩, tang, temple, -⟩
  --> b0 : 0 < Numerics.beta;  t0 : 0 < Numerics.theta;  t1 : Numerics.theta < 1;  R2 : 2 ≤ Numerics.reach
  --> w5 : 5 ≤ Numerics.wall
  --> far : Numerics.beta ≤ Numerics.theta * (Numerics.wall * (Numerics.wall - 5) - 50 * Numerics.wells ^ 2 - 96 * Numerics.wells)
  --> box : Numerics.gx 0 ≤ -Numerics.reach ∧ Numerics.reach ≤ Numerics.gx Numerics.nx ∧ Numerics.gy 0 ≤ -Numerics.reach ∧ Numerics.reach ≤ Numerics.gy Numerics.ny
  --> px : ∀ i < Numerics.nx, 0 < Numerics.hx i;  py : ∀ j < Numerics.ny, 0 < Numerics.hy j
  --> ps : ∀ i < Numerics.nx, ∀ j < Numerics.ny, 0 < Numerics.stiff i j;  ny0 : 0 < Numerics.nx
  --> piv : ∀ n < Numerics.ny * Numerics.nx, Numerics.ldl n 0 ≠ 0;  n2 : Numerics.negative ≤ 2
  --> hM : Numerics.M = 4096;  h0 : 0 < Numerics.h;  NM : Numerics.N ≤ Numerics.M;  u0 : 0 < Numerics.tau
  --> m0 : 0 < Numerics.mu;  e0 : 0 < Numerics.tol;  s0 : 0 < Numerics.strip;  p0 : 0 < Numerics.plain
  --> total : Numerics.total ≤ 1;  dec : Real.exp (-(2 * Real.pi * 0.45 / Numerics.h)) ≤ 1e-2
  --> tang : 3 ≤ Numerics.touch 0 ∧ 3 ≤ Numerics.touch 1 ∧ 3 ≤ Numerics.far ∧ 0.125 ≤ Numerics.slant (Numerics.touch 0) ∧ 2.25 ≤ Numerics.slant (Numerics.touch 1) ∧ 2.25 ≤ Numerics.slant Numerics.far
  exact Gap.conclusion ⟨b0, t0, t1, R2, w5, far, box, px, py, ps, ny0, piv⟩ n2
    ⟨h0, NM, u0, m0, e0, s0, p0, dec, tang, Gap.all_good (Gap.line_spec hM h0 NM) total⟩ temple
```
